# The Jahn–Teller ground state with a warped trough: bounds proved in Lean

## Problem

I want a rigorous lower bound on the ground-state energy of the E⊗e Jahn–Teller system, in which two degenerate electronic states are coupled to two degenerate vibrations, as in the copper trimer or an octahedral complex of Cu²⁺. The two potential surfaces meet in a conical intersection, and the lower one has three wells around it. In units of the vibrational quantum, the Hamiltonian is H = (−∂²/∂x² − ∂²/∂y² + x² + y²)/2 + k(xσ₃ + yσ₁) + (g/2)((x² − y²)σ₃ − 2xyσ₁), where the Pauli matrices act on the electronic states, k = 1.9 and g = 0.2. The bound must hold without the Born–Oppenheimer approximation. The known value, from my own diagonalisations in an oscillator basis and on a grid, is -1.416189548981.

## Result

The exact value is -1.41618954898093004457657090958335255670657646188076539377161710277752821135685… The proved lower and upper bounds agree to 11058 decimal places. The bounds differ by 2.0e-11060 of the size of the lower one. The known value quoted above is only approximate.

## The claim in Lean 4

```lean
import Mathlib

open MeasureTheory

abbrev Space := EuclideanSpace ℝ (Fin 2)

/-- The linear coupling of the electronic states to the vibrations. -/
noncomputable def linear : ℝ := 1.9

/-- The quadratic coupling, which warps the lower sheet's trough into three wells. -/
noncomputable def quadratic : ℝ := 0.2

/-- The square of the gradient of `ψ` at `x`. -/
noncomputable def gradSq (ψ : Space → ℝ) (x : Space) : ℝ :=
  ∑ k, fderiv ℝ ψ x (EuclideanSpace.single k 1) ^ 2

/-- The potential at the distortion `x`, as a matrix in the two electronic states. -/
noncomputable def potential (x : Space) : Matrix (Fin 2) (Fin 2) ℝ :=
  let a := linear * x 0 + quadratic / 2 * (x 0 ^ 2 - x 1 ^ 2)
  let b := linear * x 1 - quadratic * x 0 * x 1
  !![‖x‖ ^ 2 / 2 + a, b; b, ‖x‖ ^ 2 / 2 - a]

/-- Every state, with a component `ψ s` for each electronic state, has energy at least `bound`. -/
def Claim (bound : ℝ) : Prop :=
  ∀ ψ : Fin 2 → Space → ℝ, (∀ s, ContDiff ℝ (⊤ : ℕ∞) (ψ s)) → (∀ s, HasCompactSupport (ψ s)) →
    bound * ∫ x, ∑ s, ψ s x ^ 2 ≤
      ∫ x, ∑ s, (gradSq (ψ s) x / 2 + ∑ t, ψ s x * potential x s t * ψ t x)
```

## Numerical facts

These assertions were checked in ball arithmetic. The proof assumes them, as the proposition `Facts` about exact real numbers, with their definitions in the namespace `Numerics`. A body of `...` stands for an array in the certificate.

```python
# Written by solver/build.py. solver/README.md gives the argument.
bits = 16384

# The couplings are k = kn / den and g = 2 gn / den.
den = real(10)
kn = real(19)
gn = real(1)

# The symmetry of the oscillator state with p and q circular quanta: 0 for E, and 1 for A.
def sec(p: Nat, q: Nat) -> Nat:
    return (2 * p + q) % 3 % 2

# This is x. As a ball it has fewer bits, so that its products are faster.
def short(x: Real, big: Real) -> Real:
    return x + big - big

# ---- 1. Barta's inequality: H >= beta(v) on the states of symmetry v that vanish at (peakp(v), peakq(v)).
coarse = real(2) ** 16264
lin = short(kn / den, coarse)
half = short(gn / den, coarse)
bumps = 21
reach = 23

@table(2)
def beta(v: Nat) -> Real:
    return short(real(-1.1311764655300543 if v == 0 else -0.8852414010810843), coarse)
def peakp(v: Nat) -> Nat:
    return 1 if v == 0 else 2
def peakq(v: Nat) -> Nat:
    return 0 if v == 0 else 0

def bump(p: Nat, q: Nat) -> Real: ...
def weight(p: Nat, q: Nat) -> Real:
    return 1 + abs(bump(p, q)) if p + q < bumps and p < 16 and q < 16 else 1

@table(reach + 2)
def root(p: Nat) -> Real:
    return short(sqrt(p), coarse)

def coupling(p: Nat, q: Nat) -> Real:
    return (lin * (root(p) * weight(q, p - 1) + root(q + 1) * weight(q + 1, p))
            + half * (root(q) * root(q - 1) * weight(q - 2, p) + 2 * root(p + 1) * root(q) * weight(q - 1, p + 1)
                      + root(p + 1) * root(p + 2) * weight(q, p + 2)))

assert all(p == peakp(sec(p, q)) and q == peakq(sec(p, q)) or coupling(p, q) <= (p + q + 1 - beta(sec(p, q))) * weight(p, q)
           for p in range(reach) for q in range(reach - p))

# All the remaining, infinitely many, states have weight 1.
tangent = sqrt((reach + 1) / 2)
slope = 1 - 2 * half - lin / (2 * tangent)
assert bumps + 2 <= reach and 0 < tangent and 0 <= slope and all(lin * tangent + half + beta(v) <= slope * (reach + 1) for v in range(2))

# ---- 2. The trial states. The proof treats everything in this section as arbitrary numbers.
# A coefficient is a row of words, each with two digits of 28 bits and a carry of 8 bits between them.
def ex(p: Nat) -> Nat: ...
def unit(p: Nat, q: Nat) -> Nat:
    return ex(p) + ex(q)
def value(w: Nat) -> Nat:
    return w // 68719476736 * 268435456 + w % 268435456
def start(m: Nat) -> Nat:
    return m // 4294967296
def words(m: Nat) -> Nat:
    return m // 1048576 % 4096

# Half the range of the correction that the data makes to the recurrence's prediction.
def spread(a: Nat, b: Nat) -> Nat:
    here = unit(a, b)
    def term(c: Nat, p: Nat, q: Nat) -> Nat:
        return c * 16384 // 2 ** (unit(p, q) + 8 - here)
    s = (term(10 * (a + b + 6), b, a + 2) + term(19, a + 2, b - 1) + term(19 * (a + 3), a + 3, b)
         + term(2 * (b + 1), a + 1, b + 1) + term(1 * (b + 1) * (b + 2), a + 2, b + 2))
    return (s + s // 65536 + 70) // 128

def bytes0(i: Nat, j: Nat) -> Nat: ...
def first0(N: Nat) -> Nat: ...
def base0(N: Nat) -> Nat: ...
def stream0(i: Nat) -> Nat: ...
def width0(p: Nat, q: Nat) -> Nat:
    return bytes0(p // 8, q // 8) if p < 6944 and q < 6944 else 0
def low0(p: Nat, q: Nat) -> Nat:
    return unit(p, q) + 18451
def length0(p: Nat, q: Nat) -> Nat:
    w = width0(p, q)
    return 0 if w == 0 else (8 * w + 110 - low0(p, q) % 56) // 56
def index0(p: Nat, q: Nat) -> Nat:
    return base0(p + q) + 2 * (2 * p + q) // 3 - 131072
def across0(i: Nat, N: Nat) -> Nat:
    return (3 * (i + 131072 - base0(N)) + 1) // 2 - N

# For each state, from the outside in: its first word, its length, its scale and its number of quanta.
@table(23107654)
def meta0(i: Nat) -> Nat:
    m = 137438962778 if i == 0 else meta0(i - 1)
    N = m % 65536 - (1 if first0(m % 65536 - 1) <= i else 0)
    p = across0(i, N)
    n = length0(p, N - p) if p <= N else 0
    return (start(m) + words(m) + 32 * (m % 65536 - N)) * 4294967296 + n * 1048576 + (0 if n == 0 else low0(p, N - p) // 56 % 16) * 65536 + N
def kernel0x0(w0: Nat, w1: Nat, w2: Nat, w3: Nat, w4: Nat, w5: Nat, w6: Nat, w7: Nat, w8: Nat, w9: Nat, w10: Nat) -> Nat:
    def times(x: Nat, y: Nat) -> Nat:
        return (x % 268435456) * (y % 536870912)
    x0 = w0 % 268435456
    x1 = w0 // 68719476736
    x2 = w1 % 268435456
    x3 = w1 // 68719476736
    x4 = w2 % 268435456
    x5 = w2 // 68719476736
    x6 = w3 % 268435456
    x7 = w3 // 68719476736
    x8 = w4 % 268435456
    … (12 more lines like those above)
    x21 = w10 // 68719476736
    lower = 4611686018427387904 - times(x0, 193590358) - times(x1, 153359007) - times(x2, 235864235) - times(x3, 52760966) - times(x4, 65866786) - times(x5, 167549273) - times(x6, 217049620) - times(x7, 252400488) - times(x8, 190178749) - times(x9, 189941395) - times(x10, 175193517) - times(x11, 99935654) - times(x12, 209178305) - times(x13, 243763470) - times(x14, 108134611) - times(x15, 49686512) - times(x16, 182545090) - times(x17, 245190401) - times(x18, 253465981) - times(x19, 186733428)
    middle = 4611686018427387904 - times(x1, 193590358) - times(x2, 153359007) - times(x3, 235864235) - times(x4, 52760966) - times(x5, 65866786) - times(x6, 167549273) - times(x7, 217049620) - times(x8, 252400488) - times(x9, 190178749) - times(x10, 189941395) - times(x11, 175193517) - times(x12, 99935654) - times(x13, 209178305) - times(x14, 243763470) - times(x15, 108134611) - times(x16, 49686512) - times(x17, 182545090) - times(x18, 245190401) - times(x19, 253465981) - times(x20, 186733428)
    upper = 4611686018427387904 - times(x2, 193590358) - times(x3, 153359007) - times(x4, 235864235) - times(x5, 52760966) - times(x6, 65866786) - times(x7, 167549273) - times(x8, 217049620) - times(x9, 252400488) - times(x10, 190178749) - times(x11, 189941395) - times(x12, 175193517) - times(x13, 99935654) - times(x14, 209178305) - times(x15, 243763470) - times(x16, 108134611) - times(x17, 49686512) - times(x18, 182545090) - times(x19, 245190401) - times(x20, 253465981) - times(x21, 186733428)
    return 4611686018427387904 - (middle - (4611686018427387904 - lower) // 268435456 - times(4611686018427387904 - upper, 268435456))
# Left out here: 958 repetitive lines, which define kernel0x1, kernel0x2, kernel0x3, kernel0x4, kernel0x5, kernel0x6, kernel0x7, kernel0x8, kernel0x9, kernel0x10, kernel0x11, kernel0x12 and more.

# These are never used. g++ inlines only in proportion to the size of a program, so they make it larger.
def filler0x0(z: Nat) -> Real:
    return pi + pi + pi + pi + pi + pi + pi + pi + pi + pi + pi + pi + pi + pi + pi + pi + pi + pi + pi + pi + pi + pi + pi + pi + pi + pi + pi + pi + pi + pi if (z % 4) * (z % 4) == 100 and z // 100 == z and z // 101 == z and z // 102 == z and z // 103 == z and z // 104 == z and z // 105 == z and z // 106 == z and z // 107 == z and z // 108 == z and z // 109 == z and z // 110 == z and z // 111 == z and z // 112 == z and z // 113 == z and z // 114 == z else 0
# Left out here: 99 repetitive lines, which define filler0x1, filler0x2, filler0x3, filler0x4, filler0x5, filler0x6, filler0x7, filler0x8, filler0x9, filler0x10, filler0x11, filler0x12 and more.

# A mixed-radix code holds the corrections.
def radix0(i: Nat) -> Nat:
    m = meta0(i)
    p = across0(i, m % 65536)
    return 1 if words(m) == 0 else 2 * spread(p, m % 65536 - p) + 2
@table(23107654)
def room0(i: Nat) -> Nat:
    r = 0 if i == 0 else room0(i - 1)
    left = (r - r % 8388608) // radix0(i - 1)
    return 18446744073701163010 if i == 0 else r % 8388608 + (left * 4294967296 + 1 if left < 4294967296 else left - left % 8388608)
@table(23107654)
def code0(i: Nat) -> Nat:
    at = room0(i) % 8388608
    c = stream0(0) if i == 0 else code0(i - 1) // radix0(i - 1)
    return c if 0 < i and room0(i - 1) % 8388608 == at else c * 4294967296 + stream0(at - 1)

# The state that a word belongs to.
def bisect0(n: Nat, i: Nat, t: Nat) -> Nat:
    j = i + 2 ** (n - 1)
    return i if n == 0 else bisect0(n - 1, j if j < 23107654 and start(meta0(j)) <= t else i, t)
@table(20681674)
def owner0(i: Nat) -> Nat:
    return bisect0(25, 0, 128 * i)
def seek0(n: Nat, i: Nat, t: Nat) -> Nat:
    m = meta0(i) if i < 23107654 else 0
    return bisect0(25, 0, t) if n == 0 else i if t - start(m) < words(m) else seek0(n - 1, i + 1, t)
@table(9303)
def outward0(N: Nat) -> Nat:
    return sum((base0(N) + 64 - base0(N + d + 1)) * 65536 ** d for d in range(4))

# One row of (H - E) c = 0 predicts c(a, b) from five coefficients with more quanta, one word at a time.
@table(2647254249)
def word0(t: Nat) -> Nat:
    def previous() -> Nat:
        return 0 if t == 0 else word0(t - 1)
    def plus(x: Nat, y: Nat) -> Nat:
        return 4611686018427387904 - (4611686018427387904 - x - y)
    def times(x: Nat, y: Nat) -> Nat:
        return (x % 536870912) * (y % 536870912)
    def block(e: Nat, n: Nat, which: Nat) -> Nat:
        end = min(t, e)
        z = (e % 4) * (n % 4)
        def get0(back: Nat) -> Nat:
            return 0 if end == 0 else word0(end - 1 - back)
        def get1(back: Nat) -> Nat:
            return 0 if end == 0 else word0(end - 1 - back)
        def get2(back: Nat) -> Nat:
            return 0 if end == 0 else word0(end - 1 - back)
        def get3(back: Nat) -> Nat:
            return 0 if end == 0 else word0(end - 1 - back)… (the rest is unrolled code or a table)
# Left out here: 204 repetitive lines, which define bytes1, first1, base1, stream1, width1, low1, length1, index1, across1, meta1, kernel1x0, radix1 and more.

# A coefficient is the sum of its parts, each of 12 words.
@table(1768 + 400)
def place(i: Nat) -> Real:
    return real(2) ** (56 * i) / real(2) ** (56 * 1768)
next = real(2) ** 56

def parts(v: Nat, p: Nat, q: Nat) -> Nat:
    return ((length0(p, q) if v == 0 else length1(p, q)) + 12 - 1) // 12

def part(v: Nat, j: Nat, p: Nat, q: Nat) -> Real:
    m = meta0(index0(p, q)) if v == 0 else meta1(index1(p, q))
    at = start(m) + 12 * j
    e = 1768 + 12 * j - (low0(p, q) if v == 0 else low1(p, q)) // 56
    n = min(12, words(m) - 12 * j)
    def get(i: Nat) -> Nat:
        return value(word0(i) if v == 0 else word1(i))
    return sum((get(at + 2 * i) + get(at + 2 * i + 1) * next if 2 * i + 1 < n else get(at + 2 * i)) * place(e + 2 * i) for i in range((n + 1) // 2))

def size(v: Nat) -> Nat:
    return 6934 if v == 0 else 85
def tiles(v: Nat) -> Nat:
    return 109 if v == 0 else 2
T = 64
most = max(tiles(0), tiles(1))

# How each tile orders its arithmetic, so that everything is exact until the leading digits have cancelled.
# The proof holds whatever these are.
def widest(v: Nat, p: Nat, q: Nat, n: Nat) -> Nat:
    a = p + (n - 1) // (T // 8) * 8
    b = q + (n - 1) % (T // 8) * 8
    return 0 if n == 0 else max(width0(a, b) if v == 0 else width1(a, b), widest(v, p, q, n - 1))
@table(2, most, most)
def longest(v: Nat, I: Nat, J: Nat) -> Nat:
    return (8 * max(widest(v, T * I, T * J, T * T // 64), widest(v, T * J, T * I, T * T // 64)) + 100) // 672 + 1
def heads(v: Nat, I: Nat, J: Nat) -> Nat:
    return (longest(v, I, J) + 1 - 24) // 2
def grouping(v: Nat, I: Nat, J: Nat) -> Nat:
    n = longest(v, I, J)
    return 2 if 24 < n else (n - 1) // ((n - 1) // 12 + 1) + 1
def extra(v: Nat, I: Nat, J: Nat) -> Nat:
    return heads(v, I, J)
def blur(v: Nat, p: Nat, q: Nat, n: Nat) -> Real:
    return place(1768 + (16384 - 130) // 56 - 12 * n - (low0(p, q) if v == 0 else low1(p, q)) // 56)
def smear(n: Nat) -> Real:
    return real(2) ** (16384 - 60) / real(2) ** (672 * n)

# ---- 3. Temple's inequality. den times the energy of trial state v is the sum of Epart(v, b).
def literal0(b: Nat) -> Real:
    return (real(-277509893849201087718436…(204 characters)) if b == 0 else
            real(428384444781209853865601…(202 characters)) if b == 1 else
            real(194240114314335598283855…(203 characters)) if b == 2 else
            real(101606881477071130300770…(203 characters)) if b == 3 else
            real(894994649339222129175057…(202 characters)) if b == 4 else
            real(132562681775907369250383…(203 characters)) if b == 5 else
            real(313238349664905364271804…(202 characters)) if b == 6 else
            … (47 more lines like those above)
            real(128116476330221778211229…(203 characters)) if b == 54 else
            0)
… (the rest is unrolled code or a table)
def literal1(b: Nat) -> Real:
    return (real(-259428162657140952823184…(204 characters)) if b == 0 else
            0)
def Eparts(v: Nat) -> Nat:
    return 55 if v == 0 else 1
@table(2, max(Eparts(0), Eparts(1)))
def Epart(v: Nat, b: Nat) -> Real:
    return (literal0(b) if v == 0 else literal1(b)) / real(2) ** (672 * (b + 1))
def energy(v: Nat) -> Real:
    return sum(Epart(v, b) for b in range(Eparts(v))) / den

def small(v: Nat) -> Real:
    return 1 / real(2) ** (36754 if v == 0 else 150)
def below(v: Nat) -> Real:
    return 1 / real(2) ** (36739 if v == 0 else 147)
def above(v: Nat) -> Real:
    return 1 / real(2) ** (36792 if v == 0 else 168)

def count(v: Nat, p: Nat, q: Nat) -> Nat:
    return parts(v, p, q) if p < size(v) and q < size(v) and sec(p, q) == v else 0
def trial(v: Nat, p: Nat, q: Nat) -> Real:
    return sum(part(v, j, p, q) for j in range(count(v, p, q)))
def chunk(v: Nat, last: Nat, wd: Nat, a: Nat, p: Nat, q: Nat) -> Real:
    return sum(part(v, j, p, q) if last - j // wd == a else 0 for j in range(count(v, p, q)))

@table(T * most)
def fact(p: Nat) -> Real:
    return 1 if p == 0 else p * fact(p - 1)
@table(most, T)
def rise(I: Nat, i: Nat) -> Real:
    return prod(real(T * I + n + 1) for n in range(i))

# On the tiles (I, J) and (J, I), the residual den (H - E) trial is lead - rest.
# Modes 1 and 2 add up to its product with the trial state, unless its squared norm is too large.
def tile(v: Nat, I: Nat, J: Nat, mode: Nat) -> Real:
    n = longest(v, I, J)
    wd = grouping(v, I, J)
    last = (n - 1) // wd
    levels = last + 1 + extra(v, I, J)
    nh = heads(v, I, J)
    def pick(s: Nat) -> Nat:
        return I if s == 0 else J
    @table(levels)
    def Echunk(d: Nat) -> Real:
        return sum(Epart(v, b) if b // wd == d else 0 for b in range(Eparts(v)))
    @table(last + 1)
    def Etail(a: Nat) -> Real:
        return short(sum(Epart(v, b) if levels <= a + b // wd else 0 for b in range(Eparts(v))), smear(n + wd * (last + 1 - a)))
    @table(2, T + 4, T + 4, last + 1)
    def X(s: Nat, i: Nat, j: Nat, a: Nat) -> Real:
        p = T * pick(s) + i
        q = T * pick(1 - s) + j
        return chunk(v, last, wd, a, p - 2, q - 2) if 2 <= p and 2 <= q else 0
    @table(2, T, T)
    def lead(s: Nat, i: Nat, j: Nat) -> Real:
        p = T * pick(s) + i
        q = T * pick(1 - s) + j
        return sum((den * (p + q + 1) * X(s, i + 2, j + 2, a)
                    - kn * (X(1 - s, j + 2, i + 1, a) + (q + 1) * X(1 - s, j + 3, i + 2, a))
                    - gn * (X(1 - s, j, i + 2, a) + 2 * (p + 1) * X(1 - s, j + 1, i + 3, a) + (p + 1) * (p + 2) * X(1 - s, j + 2, i + 4, a))
                    if a == l else 0) - (X(s, i + 2, j + 2, a) * Echunk(l - a) if a <= l else 0)
                   for l in range(levels) for a in range(last + 1))
    @table(2, T, T)
    def rest(s: Nat, i: Nat, j: Nat) -> Real:
        return sum(X(s, i + 2, j + 2, a) * Etail(a) for a in range(last + 1))
    def term(m: Nat, s: Nat, i: Nat, j: Nat) -> Real:
        def residual(digits: Nat) -> Real:
            return short(lead(s, i, j) - rest(s, i, j), blur(v, T * pick(s) + i, T * pick(1 - s) + j, digits))
        def head(b: Nat) -> Real:
            return sum(X(s, i + 2, j + 2, a) if a < b else 0 for a in range(last + 1))
        def foot(b: Nat) -> Real:
            return sum(0 if a < b else X(s, i + 2, j + 2, a) for a in range(last + 1))
        return residual(0) ** 2 if m == 0 else head(nh) * lead(s, i, j) if m == 1 else foot(nh) * residual(n) - head(nh) * rest(s, i, j)
    def total(m: Nat) -> Real:
        return fact(T * I) * fact(T * J) / (2 if I == J else 1) * sum(
            rise(pick(s), i) * sum(rise(pick(1 - s), j) * term(m, s, i, j) for j in range(T)) for s in range(2) for i in range(T))
    return total(mode) if mode == 1 or total(0) <= den * den * small(v) else 1

@table(2, most, most)
def exact(v: Nat, I: Nat, J: Nat) -> Real:
    return tile(v, I, J, 1) if I < tiles(v) and J <= I and 0 < heads(v, I, J) else 0
@table(2, most, most)
def rounded(v: Nat, I: Nat, J: Nat) -> Real:
    return tile(v, I, J, 2) if I < tiles(v) and J <= I else 0

# The expectation of H - energy(v) in the trial state, which isn't normalised.
def excess(v: Nat) -> Real:
    return (sum(exact(v, I, J) for I in range(tiles(v)) for J in range(I + 1))
            + sum(rounded(v, I, J) for I in range(tiles(v)) for J in range(I + 1))) / den

assert all(size(v) + 2 <= T * tiles(v)
           and all(rounded(v, I, J) < 1 for I in range(tiles(v)) for J in range(I + 1))
           and 1 <= fact(peakp(v)) * fact(peakq(v)) * trial(v, peakp(v), peakq(v)) ** 2
           and energy(v) < beta(v)
           and show(excess(v)) < show(above(v))
           and sum(small(v) for I in range(tiles(v)) for J in range(I + 1)) + (below(v) - (beta(v) - energy(v))) * excess(v) <= below(v) * (beta(v) - energy(v))
           for v in range(2))
```

The certificate's arrays, by value or by size: bump: 16 × 16; ex: 7094; bytes0: 868 × 868; first0: 9307; base0: 9307; stream0: 3633015; bytes1: 12 × 12; first1: 113; base1: 113; stream1: 156.

The calls to `show` printed:

```text
[3.194475273010665289060454e-11076 +/- 2.92e-11102]
[3.520026255701707754643587e-11088 +/- 3.59e-11113]
[2.672764710092195646140536e-51 +/- 4.68e-76]
[6.326238400271402682018566e-68 +/- 1.54e-93]
```

## Proof

Comments that start with `-->` or `/->` are Lean's own output: what is new in the first goal and its hypotheses before the next tactic, apart from very long entries. In them, … is a subterm that hasn't changed since that goal or hypothesis was last shown.

```lean
/-! ## Sequences of coefficients

`c p q` is the coefficient of the oscillator state with `p` and `q` circular quanta, whose squared norm is `p! q!`. -/

noncomputable section
namespace JT
open Filter Topology Finset

abbrev Sq := ℕ → ℕ → ℝ
def wt (p q : ℕ) : ℝ := p.factorial * q.factorial
lemma wt_pos (p q : ℕ) : 0 < wt p q := by unfold wt; positivity
lemma wt_comm (p q : ℕ) : wt p q = wt q p := mul_comm _ _
lemma wt_succ (p q : ℕ) : wt (p + 1) q = (p + 1) * wt p q := by
  simp [wt, Nat.factorial_succ, mul_assoc]
lemma wt_succ' (p q : ℕ) : wt p (q + 1) = (q + 1) * wt p q := by
  rw [wt_comm, wt_succ, wt_comm]

def ip (a b : Sq) : ℝ := ∑' i : ℕ × ℕ, wt i.1 i.2 * (a i.1 i.2 * b i.1 i.2)
def Box (M : ℕ) (c : Sq) : Prop := ∀ p q, M ≤ p ∨ M ≤ q → c p q = 0
/-- Finitely supported. -/
def Fs (c : Sq) : Prop := ∃ M, Box M c

def up (c : Sq) : Sq := fun p q => if 1 ≤ p then c (p - 1) q else 0
def dn (c : Sq) : Sq := fun p q => (p + 1) * c (p + 1) q
def tr (c : Sq) : Sq := fun p q => c q p
/-- Multiplication by `x + iy`. -/
def opZ (c : Sq) : Sq := up c + tr (dn (tr c))
def opY (c : Sq) : Sq := dn c + tr (up (tr c))
/-- The derivative `∂x - i ∂y`. -/
def opD (c : Sq) : Sq := dn c + (-1 : ℝ) • tr (up (tr c))
def opE (c : Sq) : Sq := up c + (-1 : ℝ) • tr (dn (tr c))
/-- The coupling. Its entries are nonnegative. -/
def opW (k g : ℝ) (c : Sq) : Sq := k • opZ (tr c) + (g / 2) • opY (opY (tr c))
/-- `H - E` on the real parts (`s = 1`) or the imaginary parts (`s = -1`) of the coefficients. -/
def opH (k g s E : ℝ) (c : Sq) : Sq := fun p q => (p + q + 1 - E) * c p q + s * opW k g c p q

/-- A sequence with a border of two zeros. -/
def pad (c : Sq) : Sq := fun p q => if 2 ≤ p ∧ 2 ≤ q then c (p - 2) (q - 2) else 0

lemma opW_eq (k g : ℝ) (c : Sq) (p q : ℕ) : opW k g c p q =
    k * (pad c (q + 2) (p + 1) + (q + 1) * pad c (q + 3) (p + 2)) + g / 2 * (pad c q (p + 2) +
      2 * (p + 1) * pad c (q + 1) (p + 3) + (p + 1) * (p + 2) * pad c (q + 2) (p + 4)) := by
  have h : opW k g c p q = k * opZ (tr c) p q + g / 2 * opY (opY (tr c)) p q := rfl
  rw [h]
  --> ⊢ k * opZ (tr c) p q + g / 2 * opY (opY (tr c)) p q = …
  congr 2
  --> ⊢ opZ (tr c) p q = pad c (q + 2) (p + 1) + (↑q + 1) * pad c (q + 3) (p + 2)
  · rcases p with _ | p <;> simp [opZ, up, dn, tr, pad]
  --> ⊢ opY (opY (tr c)) p q = … + …
  · rcases q with _ | _ | q <;> simp [opY, up, dn, tr, pad] <;> ring

lemma Fs.add {a b : Sq} (ha : Fs a) (hb : Fs b) : Fs (a + b) := by
  obtain ⟨M, ha⟩ := ha
  --> M : ℕ;  ha : Box M a
  obtain ⟨N, hb⟩ := hb
  --> N : ℕ;  hb : Box N b
  exact ⟨M + N, fun p q h => by simp [ha p q (by omega), hb p q (by omega)]⟩
lemma Fs.mono {a b : Sq} (ha : Fs a) (h : ∀ p q, a p q = 0 → b p q = 0) : Fs b := by
  obtain ⟨M, ha⟩ := ha
  --> M : ℕ;  ha : Box M a
  exact ⟨M, fun p q hp => h p q (ha p q hp)⟩
lemma Fs.smul {a : Sq} (ha : Fs a) (t : ℝ) : Fs (t • a) := ha.mono fun p q h => by simp [h]

lemma Box.hasSum {M : ℕ} {a : Sq} (h : Box M a) (b : Sq) :
    HasSum (fun i : ℕ × ℕ => wt i.1 i.2 * (a i.1 i.2 * b i.1 i.2))
      (∑ p ∈ range M, ∑ q ∈ range M, wt p q * (a p q * b p q)) := by
  rw [← Finset.sum_product']
  --> ⊢ HasSum … (∑ x ∈ range M ×ˢ range M, wt x.1 x.2 * (a x.1 x.2 * b x.1 x.2))
  refine hasSum_sum_of_ne_finset_zero fun i hi => ?_
  --> i : ℕ × ℕ;  hi : i ∉ range M ×ˢ range M  ⊢ wt i.1 i.2 * (a i.1 i.2 * b i.1 i.2) = 0
  simp only [Finset.mem_product, Finset.mem_range] at hi
  --> hi : ¬(i.1 < M ∧ i.2 < M)
  simp [h i.1 i.2 (by omega)]
lemma Box.ip_eq {M : ℕ} {a : Sq} (h : Box M a) (b : Sq) :
    ip a b = ∑ p ∈ range M, ∑ q ∈ range M, wt p q * (a p q * b p q) := (h.hasSum b).tsum_eq
lemma Fs.hasSum {a : Sq} (h : Fs a) (b : Sq) :
    HasSum (fun i : ℕ × ℕ => wt i.1 i.2 * (a i.1 i.2 * b i.1 i.2)) (ip a b) :=
  (h.choose_spec.hasSum b).summable.hasSum

lemma ip_comm (a b : Sq) : ip a b = ip b a := by simp only [ip, mul_comm]
lemma ip_add {a : Sq} (h : Fs a) (b c : Sq) : ip a (b + c) = ip a b + ip a c := by
  rw [← ((h.hasSum b).add (h.hasSum c)).tsum_eq]
  --> ⊢ ip a (b + c) = ∑' (b_1 : ℕ × ℕ), (wt b_1.1 b_1.2 * (a b_1.1 b_1.2 * b b_1.1 b_1.2) + wt b_1.1 b_1.2 * (a b_1.1 b_1.2 * c b_1.1 b_1.2))
  simp only [ip, Pi.add_apply, mul_add]
lemma ip_smul (a b : Sq) (t : ℝ) : ip a (t • b) = t * ip a b := by
  simp only [ip, ← tsum_mul_left, Pi.smul_apply, smul_eq_mul]
  --> ⊢ ∑' (i : ℕ × ℕ), wt i.1 i.2 * (a i.1 i.2 * (t * b i.1 i.2)) = ∑' (x : ℕ × ℕ), t * (wt x.1 x.2 * (a x.1 x.2 * b x.1 x.2))
  exact tsum_congr fun i => by ring
lemma smul_ip (a b : Sq) (t : ℝ) : ip (t • a) b = t * ip a b := by rw [ip_comm, ip_smul, ip_comm]
lemma add_ip {a b : Sq} (ha : Fs a) (hb : Fs b) (c : Sq) : ip (a + b) c = ip a c + ip b c := by
  rw [← ((ha.hasSum c).add (hb.hasSum c)).tsum_eq]
  --> ⊢ ip (a + b) c = ∑' (b_1 : ℕ × ℕ), (wt b_1.1 b_1.2 * (a b_1.1 b_1.2 * c b_1.1 b_1.2) + wt b_1.1 b_1.2 * (b b_1.1 b_1.2 * c b_1.1 b_1.2))
  simp only [ip, Pi.add_apply, mul_add, add_mul]
lemma ip_nonneg (a : Sq) : 0 ≤ ip a a :=
  tsum_nonneg fun _ => mul_nonneg (wt_pos _ _).le (mul_self_nonneg _)

lemma ip_up (a b : Sq) : ip (up a) b = ip a (dn b) := by
  have inj : Function.Injective fun i : ℕ × ℕ => (i.1 + 1, i.2) := fun i j h => by
    --> i j : ℕ × ℕ;  h : (fun i => (i.1 + 1, i.2)) i = (fun i => (i.1 + 1, i.2)) j  ⊢ i = j
    simpa [Prod.ext_iff] using h
  unfold ip
  --> ⊢ ∑' (i : ℕ × ℕ), wt i.1 i.2 * (up a i.1 i.2 * b i.1 i.2) = ∑' (i : ℕ × ℕ), wt i.1 i.2 * (a i.1 i.2 * dn b i.1 i.2)
  rw [← inj.tsum_eq]
  --> ⊢ ∑' (c : ℕ × ℕ), wt (c.1 + 1, c.2).1 (c.1 + 1, c.2).2 * (up a (c.1 + 1, c.2).1 (c.1 + 1, c.2).2 * b (c.1 + 1, c.2).1 (c.1 + 1, c.2).2) = …
  · exact tsum_congr fun i => by simp [up, dn, wt_succ]; /-> i : ℕ × ℕ  ⊢ (↑i.1 + 1) * wt i.1 i.2 * (a i.1 i.2 * b (i.1 + 1) i.2) = wt i.1 i.2 * (a i.1 i.2 * ((↑i.1 + 1) * b (i.1 + 1) i.2)) -/ ring
  --> ⊢ (Function.support fun i => wt i.1 i.2 * (up a i.1 i.2 * b i.1 i.2)) ⊆ Set.range fun i => (i.1 + 1, i.2)
  · rintro ⟨_ | p, q⟩ h
    --> q : ℕ;  h : (0, q) ∈ Function.support fun i => wt i.1 i.2 * (up a i.1 i.2 * b i.1 i.2)
    --> ⊢ (0, q) ∈ Set.range fun i => (i.1 + 1, i.2)
    · simp [up] at h
    --> q p : ℕ;  h : (p + 1, q) ∈ Function.support fun i => wt i.1 i.2 * (up a i.1 i.2 * b i.1 i.2)
    --> ⊢ (p + 1, q) ∈ Set.range fun i => (i.1 + 1, i.2)
    · exact ⟨(p, q), rfl⟩

/-- `A` keeps supports finite, and `B` is its adjoint. -/
structure Adj (A B : Sq → Sq) : Prop where
  fs : ∀ {a}, Fs a → Fs (A a)
  eq : ∀ {a}, Fs a → ∀ b, ip (A a) b = ip a (B b)

lemma Adj.comp {A B C D : Sq → Sq} (h : Adj A B) (h' : Adj C D) :
    Adj (fun c => A (C c)) (fun c => D (B c)) :=
  ⟨fun ha => h.fs (h'.fs ha), fun ha b => by rw [h.eq (h'.fs ha), h'.eq ha]⟩
lemma Adj.add {A B C D : Sq → Sq} (h : Adj A B) (h' : Adj C D) :
    Adj (fun c => A c + C c) (fun c => B c + D c) :=
  ⟨fun ha => (h.fs ha).add (h'.fs ha), fun ha b => by
    --> ⊢ ip (A a✝ + C a✝) b = ip a✝ (B b + D b)
    rw [add_ip (h.fs ha) (h'.fs ha), ip_add ha, h.eq ha, h'.eq ha]⟩
lemma Adj.smul {A B : Sq → Sq} (h : Adj A B) (t : ℝ) : Adj (fun c => t • A c) (fun c => t • B c) :=
  ⟨fun ha => (h.fs ha).smul t, fun ha b => by rw [smul_ip, ip_smul, h.eq ha]⟩
lemma adj_up : Adj up dn :=
  ⟨fun ⟨M, h⟩ => ⟨M + 1, fun p q hp => by simp [up, h (p - 1) q (by omega)]⟩, fun _ b => ip_up _ b⟩
lemma adj_dn : Adj dn up :=
  ⟨fun ⟨M, h⟩ => ⟨M, fun p q hp => by simp [dn, h (p + 1) q (by omega)]⟩, fun _ b => by
    --> ⊢ ip (dn a✝) b = ip a✝ (up b)
    rw [ip_comm, ← ip_up, ip_comm]⟩
lemma adj_tr : Adj tr tr :=
  ⟨fun ⟨M, h⟩ => ⟨M, fun p q hp => h q p hp.symm⟩, fun _ b => by
    --> ⊢ ip (tr a✝) b = ip a✝ (tr b)
    unfold ip
    --> ⊢ ∑' (i : ℕ × ℕ), wt i.1 i.2 * (tr a✝ i.1 i.2 * b i.1 i.2) = ∑' (i : ℕ × ℕ), wt i.1 i.2 * (a✝ i.1 i.2 * tr b i.1 i.2)
    rw [← (Equiv.prodComm ℕ ℕ).tsum_eq]
    --> ⊢ ∑' (c : ℕ × ℕ), wt ((Equiv.prodComm ℕ ℕ) c).1 ((Equiv.prodComm ℕ ℕ) c).2 * (tr a✝ ((Equiv.prodComm ℕ ℕ) c).1 ((Equiv.prodComm ℕ ℕ) c).2 * b ((Equiv.prodComm ℕ ℕ) c).1 ((Equiv.prodComm ℕ ℕ) c).2) = …
    exact tsum_congr fun i => by simp [tr, wt_comm i.1]⟩
lemma adj_Z : Adj opZ opY := adj_up.add (adj_tr.comp (adj_dn.comp adj_tr))
lemma adj_Y : Adj opY opZ := adj_dn.add (adj_tr.comp (adj_up.comp adj_tr))
lemma adj_D : Adj opD opE := adj_dn.add ((adj_tr.comp (adj_up.comp adj_tr)).smul _)
lemma tr_Z (c : Sq) : tr (opZ c) = opY (tr c) := by ext p q; /-> p q : ℕ  ⊢ tr (opZ c) p q = opY (tr c) p q -/ exact add_comm _ _
lemma tr_Y (c : Sq) : tr (opY c) = opZ (tr c) := by ext p q; /-> p q : ℕ  ⊢ tr (opY c) p q = opZ (tr c) p q -/ exact add_comm _ _
lemma adj_W (k g : ℝ) : Adj (opW k g) (opW k g) := by
  have h := ((adj_Z.comp adj_tr).smul k).add ((adj_Y.comp (adj_Y.comp adj_tr)).smul (g / 2))
  --> h : Adj (fun c => k • opZ (tr c) + (g / 2) • opY (opY (tr c))) fun c => k • tr (opY c) + (g / 2) • tr (opZ (opZ c))
  simp only [tr_Z, tr_Y] at h
  --> h : Adj … fun c => k • opZ (tr c) + (g / 2) • opY (opY (tr c))
  exact h
lemma adj_mul (d : Sq) : Adj (fun c p q => d p q * c p q) (fun c p q => d p q * c p q) :=
  ⟨fun ha => ha.mono fun p q h => by simp [h], fun _ b => tsum_congr fun i => by ring⟩
lemma adj_H (k g s E : ℝ) : Adj (opH k g s E) (opH k g s E) :=
  (adj_mul fun p q => p + q + 1 - E).add ((adj_W k g).smul s)

lemma pad_add (a b : Sq) (p q : ℕ) : pad (a + b) p q = pad a p q + pad b p q := by
  unfold pad; /-> ⊢ (if 2 ≤ p ∧ 2 ≤ q then (a + b) (p - 2) (q - 2) else 0) = (if 2 ≤ p ∧ 2 ≤ q then a (p - 2) (q - 2) else 0) + if 2 ≤ p ∧ 2 ≤ q then b (p - 2) (q - 2) else 0 -/ split_ifs <;> simp
lemma pad_smul (t : ℝ) (a : Sq) (p q : ℕ) : pad (t • a) p q = t * pad a p q := by
  unfold pad; /-> ⊢ (if 2 ≤ p ∧ 2 ≤ q then (t • a) (p - 2) (q - 2) else 0) = t * if 2 ≤ p ∧ 2 ≤ q then a (p - 2) (q - 2) else 0 -/ split_ifs <;> simp
lemma opW_add (k g : ℝ) (a b : Sq) (p q : ℕ) :
    opW k g (a + b) p q = opW k g a p q + opW k g b p q := by
  simp only [opW_eq, pad_add]; ring
lemma opW_smul (k g t : ℝ) (a : Sq) (p q : ℕ) : opW k g (t • a) p q = t * opW k g a p q := by
  simp only [opW_eq, pad_smul]; /-> ⊢ k * (t * pad a (q + 2) (p + 1) + (↑q + 1) * (t * pad a (q + 3) (p + 2))) + g / 2 * (t * pad a q (p + 2) + 2 * (↑p + 1) * (t * pad a (q + 1) (p + 3)) + (↑p + 1) * (↑p + 2) * (t * pad a (q + 2) (p + 4))) = t * (k * (pad a (q + 2) (p + 1) + (↑q + 1) * pad a (q + 3) (p + 2)) + g / 2 * (pad a q (p + 2) + 2 * (↑p + 1) * pad a (q + 1) (p + 3) + (↑p + 1) * (↑p + 2) * pad a (q + 2) (p + 4))) -/ ring
lemma opW_nonneg {k g : ℝ} (hk : 0 ≤ k) (hg : 0 ≤ g) (a : Sq) (h : ∀ p q, 0 ≤ a p q) (p q : ℕ) :
    0 ≤ opW k g a p q := by
  have : ∀ p q, pad a p q = |pad a p q| := fun p q => by
    --> ⊢ pad a p q = |pad a p q|
    unfold pad; /-> ⊢ (if 2 ≤ p ∧ 2 ≤ q then a (p - 2) (q - 2) else 0) = |if 2 ≤ p ∧ 2 ≤ q then a (p - 2) (q - 2) else 0| -/ split_ifs <;> simp [abs_of_nonneg (h _ _)]
  rw [opW_eq, this (q + 2), this (q + 3), this q, this (q + 1), this _ (p + 4)]
  --> ⊢ 0 ≤ k * (|pad a (q + 2) (p + 1)| + (↑q + 1) * |pad a (q + 3) (p + 2)|) + g / 2 * (|pad a q (p + 2)| + 2 * (↑p + 1) * |pad a (q + 1) (p + 3)| + (↑p + 1) * (↑p + 2) * |pad a (q + 2) (p + 4)|)
  positivity

lemma opH_shift (k g s E F : ℝ) (c : Sq) : opH k g s F c = opH k g s E c + (E - F) • c := by
  ext p q; simp [opH]; /-> p q : ℕ  ⊢ (↑p + ↑q + 1 - F) * c p q + s * opW k g c p q = (↑p + ↑q + 1 - E) * c p q + s * opW k g c p q + (E - F) * c p q -/ ring
lemma ip_shift (k g s E F : ℝ) {c : Sq} (h : Fs c) :
    ip c (opH k g s F c) = ip c (opH k g s E c) + (E - F) * ip c c := by
  rw [opH_shift k g s E F, ip_add h, ip_smul]

/-- Perron and Frobenius: absolute values lower the energy. -/
lemma ip_abs_le {k g : ℝ} (hk : 0 ≤ k) (hg : 0 ≤ g) (E : ℝ) {c : Sq} (h : Fs c) :
    ∃ a, Fs a ∧ ip a (opH k g (-1) E a) ≤ ip c (opH k g 1 E c) := by
  set a : Sq := fun p q => |c p q|
  have ha : Fs a := h.mono fun p q h => by simp [a, h]
  refine ⟨a, ha, hasSum_le (fun ⟨p, q⟩ => ?_) (ha.hasSum _) (h.hasSum _)⟩
  --> x✝ : ℕ × ℕ;  p q : ℕ
  --> ⊢ wt (p, q).1 (p, q).2 * (a (p, q).1 (p, q).2 * opH k g (-1) E a (p, q).1 (p, q).2) ≤ wt (p, q).1 (p, q).2 * (c (p, q).1 (p, q).2 * opH k g 1 E c (p, q).1 (p, q).2)
  refine mul_le_mul_of_nonneg_left ?_ (wt_pos _ _).le
  --> ⊢ a (p, q).1 (p, q).2 * opH k g (-1) E a (p, q).1 (p, q).2 ≤ c (p, q).1 (p, q).2 * opH k g 1 E c (p, q).1 (p, q).2
  have h1 := opW_nonneg hk hg (a + c) (fun p q => by simp [a]; linarith [neg_abs_le (c p q)]) p q
  --> h1 : 0 ≤ opW k g (a + c) p q
  have h2 := opW_nonneg hk hg (a + (-1 : ℝ) • c) (fun p q => by simp [a, le_abs_self]) p q
  --> h2 : 0 ≤ opW k g (a + -1 • c) p q
  simp only [opW_add, opW_smul] at h1 h2
  --> h1 : 0 ≤ opW k g a p q + opW k g c p q;  h2 : 0 ≤ opW k g a p q + -1 * opW k g c p q
  simp only [opH]
  --> ⊢ a p q * ((↑p + ↑q + 1 - E) * a p q + -1 * opW k g a p q) ≤ c p q * ((↑p + ↑q + 1 - E) * c p q + 1 * opW k g c p q)
  rcases abs_cases (c p q) with ⟨e, h⟩ | ⟨e, h⟩ <;> rw [show a p q = _ from e] <;> nlinarith

/-- Barta's inequality. -/
lemma barta {k g : ℝ} (hk : 0 ≤ k) (hg : 0 ≤ g) (β : ℝ) {U c : Sq} (hU : ∀ p q, 0 < U p q)
    (hc : Fs c) (h : ∀ p q, c p q ≠ 0 → opW k g U p q ≤ (p + q + 1 - β) * U p q) :
    0 ≤ ip c (opH k g (-1) β c) := by
  set f : Sq := fun p q => c p q ^ 2 / U p q
  have hf : Fs f := hc.mono fun p q h => by simp [f, h]
  have key := hasSum_le (fun ⟨p, q⟩ => ?_) (hf.hasSum (opW k g U))
    ((((adj_W k g).fs hf).hasSum U).add ((hc.hasSum (opH k g (-1) β c)).mul_left 2))
  --> key : ip f (opW k g U) ≤ ip (opW k g f) U + 2 * ip c (opH k g (-1) β c)
  · rw [(adj_W k g).eq hf] at key; /-> key : ip f (opW k g U) ≤ ip f (opW k g U) + 2 * ip c (opH k g (-1) β c) -/ linarith
  --> x✝ : ℕ × ℕ;  p q : ℕ
  --> ⊢ wt (p, q).1 (p, q).2 * (f (p, q).1 (p, q).2 * opW k g U (p, q).1 (p, q).2) ≤ wt (p, q).1 (p, q).2 * (opW k g f (p, q).1 (p, q).2 * U (p, q).1 (p, q).2) + 2 * (wt (p, q).1 (p, q).2 * (c (p, q).1 (p, q).2 * opH k g (-1) β c (p, q).1 (p, q).2))
  have h1 := opW_nonneg hk hg (f p q • U + U p q • f + (-2 * c p q) • c) (fun a b => by
    --> a b : ℕ  ⊢ 0 ≤ (f p q • U + U p q • f + (-2 * c p q) • c) a b
    have := hU p q
    --> this : 0 < U p q
    have := hU a b
    --> this : 0 < U a b
    have e : (f p q • U + U p q • f + (-2 * c p q) • c) a b =
        (c p q * U a b - c a b * U p q) ^ 2 / (U p q * U a b) := by
      simp [f]; field_simp; /-> ⊢ c p q ^ 2 * U a b ^ 2 + U p q ^ 2 * c a b ^ 2 + -(c p q * U p q * U a b * c a b * 2) = (c p q * U a b - U p q * c a b) ^ 2 -/ ring
    rw [e]; positivity) p q
  --> h1 : 0 ≤ opW k g (f p q • U + U p q • f + (-2 * c p q) • c) p q
  simp only [opW_add, opW_smul] at h1
  --> h1 : 0 ≤ f p q * opW k g U p q + U p q * opW k g f p q + -2 * c p q * opW k g c p q
  have h2 : f p q * opW k g U p q ≤ (p + q + 1 - β) * c p q ^ 2 := by
    by_cases e : c p q = 0
    --> e : c p q = 0
    · simp [f, e]
    --> e : ¬c p q = 0
    have := hU p q
    --> this : 0 < U p q
    refine (mul_le_mul_of_nonneg_left (h p q e) (by positivity)).trans_eq ?_
    --> ⊢ f p q * ((↑p + ↑q + 1 - β) * U p q) = (↑p + ↑q + 1 - β) * c p q ^ 2
    simp only [f]; /-> ⊢ c p q ^ 2 / U p q * ((↑p + ↑q + 1 - β) * U p q) = (↑p + ↑q + 1 - β) * c p q ^ 2 -/ field_simp
  simp only [opH]
  --> ⊢ wt p q * (f p q * opW k g U p q) ≤ wt p q * (opW k g f p q * U p q) + 2 * (wt p q * (c p q * ((↑p + ↑q + 1 - β) * c p q + -1 * opW k g c p q)))
  nlinarith [mul_nonneg (wt_pos p q).le h1, mul_le_mul_of_nonneg_left h2 (wt_pos p q).le]

/-- Temple's inequality. -/
lemma temple {k g s β E δ t : ℝ} {c φ : Sq} (hc : Fs c) (hφ : Fs φ) (hE : E < β) (hδ : 0 ≤ δ)
    (hn : 1 ≤ ip φ φ) (gap : 0 ≤ ip (c + t • φ) (opH k g s β (c + t • φ)))
    (h : ip (opH k g s E φ) (opH k g s E φ) + (δ - (β - E)) * ip φ (opH k g s E φ) ≤ δ * (β - E)) :
    0 ≤ ip c (opH k g s (E - δ) c) := by
  have A := adj_H k g s β
  --> A : Adj (opH k g s β) (opH k g s β)
  have hr := (adj_H k g s E).fs hφ
  --> hr : Fs (opH k g s E φ)
  have e : opH k g s β (c + t • φ) = opH k g s β c + t • opH k g s β φ := by
    ext p q; simp [opH, opW_add, opW_smul]; /-> p q : ℕ  ⊢ (↑p + ↑q + 1 - β) * (c p q + t * φ p q) + s * (opW k g c p q + t * opW k g φ p q) = (↑p + ↑q + 1 - β) * c p q + s * opW k g c p q + t * ((↑p + ↑q + 1 - β) * φ p q + s * opW k g φ p q) -/ ring
  rw [e, add_ip hc (hφ.smul t), smul_ip, ip_add hc, ip_add hφ, ip_smul, ip_smul, ← A.eq hφ c,
    ip_comm _ c, opH_shift k g s E β φ, ip_add hc, ip_add hφ, ip_smul, ip_smul] at gap
  --> gap : 0 ≤ ip c (opH k g s β c) + t * (ip c (opH k g s E φ) + (E - β) * ip c φ) + t * (ip c (opH k g s E φ) + (E - β) * ip c φ + t * (ip φ (opH k g s E φ) + (E - β) * ip φ φ))
  rw [ip_shift k g s β _ hc]
  --> ⊢ 0 ≤ ip c (opH k g s β c) + (β - (E - δ)) * ip c c
  generalize opH k g s E φ = r at *
  --> r : Sq
  --> gap : 0 ≤ ip c (opH k g s β c) + t * (ip c r + (E - β) * ip c φ) + t * (ip c r + (E - β) * ip c φ + t * (ip φ r + (E - β) * ip φ φ))
  --> h : ip r r + (δ - (β - E)) * ip φ r ≤ δ * (β - E);  hr : Fs r
  have sq := ip_nonneg ((β - E + δ) • c + (-t) • r + (t * (β - E)) • φ)
  --> sq : 0 ≤ ip ((β - E + δ) • c + -t • r + (t * (β - E)) • φ) ((β - E + δ) • c + -t • r + (t * (β - E)) • φ)
  rw [add_ip ((hc.smul _).add (hr.smul _)) (hφ.smul _), add_ip (hc.smul _) (hr.smul _)] at sq
  --> sq : 0 ≤ ip ((β - E + δ) • c) … + ip (-t • r) … + ip ((t * (β - E)) • φ) ((β - E + δ) • c + -t • r + (t * (β - E)) • φ)
  simp only [smul_ip, ip_add hc, ip_add hr, ip_add hφ, ip_smul, ip_comm r c, ip_comm φ c,
    ip_comm r φ] at sq
  --> sq : 0 ≤ (β - E + δ) * ((β - E + δ) * ip c c + -t * ip c r + t * (β - E) * ip c φ) + -t * ((β - E + δ) * ip c r + -t * ip r r + t * (β - E) * ip φ r) + t * (β - E) * ((β - E + δ) * ip c φ + -t * ip φ r + t * (β - E) * ip φ φ)
  refine le_of_mul_le_mul_left ?_ (show 0 < β - E + δ by linarith)
  --> ⊢ (β - E + δ) * 0 ≤ (β - E + δ) * (ip c (opH k g s β c) + (β - (E - δ)) * ip c c)
  have h1 := mul_nonneg (show 0 ≤ β - E + δ by linarith) gap
  --> h1 : 0 ≤ (β - E + δ) * (ip c (opH k g s β c) + t * (ip c r + (E - β) * ip c φ) + t * (ip c r + (E - β) * ip c φ + t * (ip φ r + (E - β) * ip φ φ)))
  have h2 := mul_le_mul_of_nonneg_left h (sq_nonneg t)
  --> h2 : t ^ 2 * (ip r r + (δ - (β - E)) * ip φ r) ≤ t ^ 2 * (δ * (β - E))
  have h3 := mul_le_mul_of_nonneg_left hn (mul_nonneg (sq_nonneg t) (mul_nonneg hδ (sub_pos.2 hE).le))
  --> h3 : t ^ 2 * (δ * (β - E)) * 1 ≤ t ^ 2 * (δ * (β - E)) * ip φ φ
  linarith

/-- The symmetry of a basis state: 0 for E, and 1 for A. -/
def sec (p q : ℕ) : ℕ := (2 * p + q) % 3 % 2
def InSec (v : ℕ) (c : Sq) : Prop := ∀ p q, sec p q ≠ v → c p q = 0
def proj (v : ℕ) (c : Sq) : Sq := fun p q => if sec p q = v then c p q else 0

lemma opH_proj (k g s E : ℝ) (c : Sq) (p q : ℕ) :
    opH k g s E (proj (sec p q) c) p q = opH k g s E c p q := by
  have h : ∀ a b, (2 * a + b + (2 * p + q)) % 3 = 2 → pad (proj (sec p q) c) a b = pad c a b := by
    intro a b h
    --> a b : ℕ;  h : (2 * a + b + (2 * p + q)) % 3 = 2
    unfold pad
    --> ⊢ (if 2 ≤ a ∧ 2 ≤ b then proj (sec p q) c (a - 2) (b - 2) else 0) = if 2 ≤ a ∧ 2 ≤ b then c (a - 2) (b - 2) else 0
    split_ifs with h2
    --> h2 : 2 ≤ a ∧ 2 ≤ b  ⊢ proj (sec p q) c (a - 2) (b - 2) = c (a - 2) (b - 2)
    · exact if_pos (by unfold sec; /-> ⊢ (2 * (a - 2) + (b - 2)) % 3 % 2 = (2 * p + q) % 3 % 2 -/ omega)
    --> h2 : ¬(2 ≤ a ∧ 2 ≤ b)  ⊢ 0 = 0
    · rfl
  simp only [opH, opW_eq]
  rw [h, h, h, h, h, show proj (sec p q) c p q = c p q from if_pos rfl] <;> omega

/-- `H ≥ b` on the finite sequences of one symmetry. -/
def Lower (k g : ℝ) (v : ℕ) (b : ℝ) : Prop := ∀ c, Fs c → InSec v c → 0 ≤ ip c (opH k g (-1) b c)

lemma Lower.mono {k g b b' : ℝ} {v : ℕ} (h : Lower k g v b) (hb : b' ≤ b) : Lower k g v b' := by
  intro c hc hv
  --> c : Sq;  hc : Fs c;  hv : InSec v c  ⊢ 0 ≤ ip c (opH k g (-1) b' c)
  rw [ip_shift k g _ b b' hc]
  --> ⊢ 0 ≤ ip c (opH k g (-1) b c) + (b - b') * ip c c
  exact add_nonneg (h c hc hv) (mul_nonneg (by linarith) (ip_nonneg c))

lemma lower_all {k g b : ℝ} (h0 : Lower k g 0 b) (h1 : Lower k g 1 b) {c : Sq} (hc : Fs c) :
    0 ≤ ip c (opH k g (-1) b c) := by
  have f : ∀ v, Fs (proj v c) := fun v => hc.mono fun p q h => by simp [proj, h]
  have i : ∀ v, InSec v (proj v c) := fun v p q h => if_neg h
  refine (add_nonneg (h0 _ (f 0) (i 0)) (h1 _ (f 1) (i 1))).trans
    (hasSum_le (fun ⟨p, q⟩ => ?_) (((f 0).hasSum _).add ((f 1).hasSum _)) (hc.hasSum _))
  --> x✝ : ℕ × ℕ;  p q : ℕ
  --> ⊢ wt (p, q).1 (p, q).2 * (proj 0 c (p, q).1 (p, q).2 * opH k g (-1) b (proj 0 c) (p, q).1 (p, q).2) + wt (p, q).1 (p, q).2 * (proj 1 c (p, q).1 (p, q).2 * opH k g (-1) b (proj 1 c) (p, q).1 (p, q).2) ≤ wt (p, q).1 (p, q).2 * (c (p, q).1 (p, q).2 * opH k g (-1) b c (p, q).1 (p, q).2)
  have e := opH_proj k g (-1) b c p q
  --> e : opH k g (-1) b (proj (sec p q) c) p q = opH k g (-1) b c p q
  rcases (by unfold sec; omega : sec p q = 0 ∨ sec p q = 1) with h | h <;> rw [h] at e <;>
    simp [e, proj, h]

/-- The energy, in a form that needs only one derivative. -/
def Qf (k g s : ℝ) (c : Sq) : ℝ :=
  (ip (opD c) (opD c) + ip (opD (tr c)) (opD (tr c))) / 4 + ip (opZ c) (opZ c) / 2 +
    s * (k * ip (opZ (tr c)) c + g / 2 * ip (tr (opZ c)) (opZ c))

lemma Qf_eq (k g s E : ℝ) {c : Sq} (h : Fs c) : Qf k g s c - E * ip c c = ip c (opH k g s E c) := by
  have e : opH k g s E c = (1 / 4 : ℝ) • (opE (opD c) + tr (opE (opD (tr c)))) +
      (1 / 2 : ℝ) • opY (opZ c) + (-E) • c + s • opW k g c := by
    ext p q
    --> p q : ℕ  ⊢ opH k g s E c p q = (… + s • opW k g c) p q
    rcases p with _ | p <;> rcases q with _ | q <;>
      simp [opH, opE, opD, opY, opZ, up, dn, tr] <;> ring
  rw [Qf, adj_D.eq h, (adj_D.comp adj_tr).eq h, adj_Z.eq h, (adj_Z.comp adj_tr).eq h,
    (adj_tr.comp adj_Z).eq h, e]
  --> ⊢ (ip c (opE (opD c)) + ip c (tr (opE (opD (tr c))))) / 4 + ip c (opY (opZ c)) / 2 + s * (k * ip c (tr (opY c)) + g / 2 * ip c (opY (tr (opZ c)))) - E * ip c c = ip c ((1 / 4) • (opE (opD c) + tr (opE (opD (tr c)))) + (1 / 2) • opY (opZ c) + -E • c + s • opW k g c)
  simp only [ip_add h, ip_smul, opW, tr_Y, tr_Z]
  --> ⊢ … + s * (k * ip c (opZ (tr c)) + g / 2 * ip c (opY (opY (tr c)))) - E * ip c c = 1 / 4 * (ip c (opE (opD c)) + ip c (tr (opE (opD (tr c))))) + 1 / 2 * ip c (opY (opZ c)) + -E * ip c c + s * (k * ip c (opZ (tr c)) + g / 2 * ip c (opY (opY (tr c))))
  ring

/-! ### Truncation -/

def L2 (c : Sq) : Prop := Summable fun i : ℕ × ℕ => wt i.1 i.2 * (c i.1 i.2 * c i.1 i.2)
def trunc (c : Sq) (N : ℕ) : Sq := fun p q => if p + q < N then c p q else 0

/-- Dominated convergence. -/
def Conv (u : ℕ → Sq) (c : Sq) : Prop := (∀ p q, ∀ N ≥ p + q + 2, u N p q = c p q) ∧
  ∃ a b, L2 a ∧ L2 b ∧ ∀ N p q, u N p q ^ 2 ≤ a p q ^ 2 + b p q ^ 2

lemma L2.tr {c : Sq} (h : L2 c) : L2 (tr c) :=
  h.prod_symm.congr fun i => by simp [JT.tr, wt_comm i.1]

lemma Conv.tr {u : ℕ → Sq} {c : Sq} (h : Conv u c) : Conv (fun N => tr (u N)) (tr c) := by
  obtain ⟨h, a, b, ha, hb, hab⟩ := h
  --> h : ∀ (p q N : ℕ), N ≥ p + q + 2 → u N p q = c p q;  a b : Sq;  ha : L2 a;  hb : L2 b
  --> hab : ∀ (N p q : ℕ), u N p q ^ 2 ≤ a p q ^ 2 + b p q ^ 2
  exact ⟨fun p q N hN => h q p N (by omega), _, _, ha.tr, hb.tr, fun N p q => hab N q p⟩

lemma Conv.ip {u v : ℕ → Sq} {c d : Sq} (h : Conv u c) (h' : Conv v d) :
    Tendsto (fun N => ip (u N) (v N)) atTop (𝓝 (ip c d)) := by
  obtain ⟨h, a, b, ha, hb, hab⟩ := h
  --> h : ∀ (p q N : ℕ), N ≥ p + q + 2 → u N p q = c p q;  a b : Sq;  ha : L2 a;  hb : L2 b
  --> hab : ∀ (N p q : ℕ), u N p q ^ 2 ≤ a p q ^ 2 + b p q ^ 2
  obtain ⟨h', a', b', ha', hb', hab'⟩ := h'
  --> h' : ∀ (p q N : ℕ), N ≥ p + q + 2 → v N p q = d p q;  a' b' : Sq;  ha' : L2 a';  hb' : L2 b'
  --> hab' : ∀ (N p q : ℕ), v N p q ^ 2 ≤ a' p q ^ 2 + b' p q ^ 2
  refine tendsto_tsum_of_dominated_convergence ((ha.add hb).add (ha'.add hb')) (fun ⟨p, q⟩ => ?_)
    (Eventually.of_forall fun N ⟨p, q⟩ => ?_)
  --> x✝ : ℕ × ℕ;  p q : ℕ
  --> ⊢ Tendsto (fun x => wt (p, q).1 (p, q).2 * (u x (p, q).1 (p, q).2 * v x (p, q).1 (p, q).2)) atTop (𝓝 (wt (p, q).1 (p, q).2 * (c (p, q).1 (p, q).2 * d (p, q).1 (p, q).2)))
  · exact tendsto_atTop_of_eventually_const (i₀ := p + q + 2) fun N hN => by
      --> N : ℕ;  hN : N ≥ p + q + 2
      --> ⊢ wt (p, q).1 (p, q).2 * (u N (p, q).1 (p, q).2 * v N (p, q).1 (p, q).2) = wt (p, q).1 (p, q).2 * …
      simp only [h p q N hN, h' p q N hN]
  --> N : ℕ;  x✝ : ℕ × ℕ;  p q : ℕ
  --> ⊢ ‖wt (p, q).1 (p, q).2 * (u N (p, q).1 (p, q).2 * v N (p, q).1 (p, q).2)‖ ≤ wt (p, q).1 (p, q).2 * (a (p, q).1 (p, q).2 * a (p, q).1 (p, q).2) + wt (p, q).1 (p, q).2 * (b (p, q).1 (p, q).2 * b (p, q).1 (p, q).2) + (wt (p, q).1 (p, q).2 * (a' (p, q).1 (p, q).2 * a' (p, q).1 (p, q).2) + wt (p, q).1 (p, q).2 * (b' (p, q).1 (p, q).2 * b' (p, q).1 (p, q).2))
  · simp only [← mul_add]
    --> ⊢ ‖wt p q * (u N p q * v N p q)‖ ≤ wt p q * (a p q * a p q + b p q * b p q + (a' p q * a' p q + b' p q * b' p q))
    rw [norm_mul, Real.norm_of_nonneg (wt_pos p q).le]
    --> ⊢ wt p q * ‖u N p q * v N p q‖ ≤ wt p q * (a p q * a p q + b p q * b p q + (a' p q * a' p q + b' p q * b' p q))
    refine mul_le_mul_of_nonneg_left (abs_le.2 ⟨?_, ?_⟩) (wt_pos p q).le <;>
      nlinarith [hab N p q, hab' N p q, sq_nonneg (u N p q + v N p q), sq_nonneg (u N p q - v N p q)]

lemma tr_trunc (c : Sq) (N : ℕ) : tr (trunc c N) = trunc (tr c) N := by
  ext p q; /-> p q : ℕ  ⊢ tr (trunc c N) p q = trunc (tr c) N p q -/ simp [tr, trunc, add_comm]
lemma up_trunc (c : Sq) (N : ℕ) : up (trunc c N) = trunc (up c) (N + 1) := by
  ext p q; simp only [up, trunc]; /-> p q : ℕ  ⊢ (if 1 ≤ p then if p - 1 + q < N then c (p - 1) q else 0 else 0) = if p + q < N + 1 then if 1 ≤ p then c (p - 1) q else 0 else 0 -/ split_ifs <;> first | rfl | omega
lemma dn_trunc (c : Sq) (N : ℕ) : dn (trunc c N) = trunc (dn c) (N - 1) := by
  ext p q; simp only [dn, trunc]; /-> p q : ℕ  ⊢ ((↑p + 1) * if p + 1 + q < N then c (p + 1) q else 0) = if p + q < N - 1 then (↑p + 1) * c (p + 1) q else 0 -/ split_ifs <;> first | omega | simp

lemma conv_Z {c : Sq} (h : L2 (opZ c)) (h' : L2 (opD (tr c))) :
    Conv (fun N => opZ (trunc c N)) (opZ c) := by
  refine ⟨fun p q N hN => ?_, _, _, h, h'.tr, fun N p q => ?_⟩
  --> p q N : ℕ;  hN : N ≥ p + q + 2  ⊢ (fun N => opZ (trunc c N)) N p q = opZ c p q
  · simp only [opZ, tr_trunc, up_trunc, dn_trunc, Pi.add_apply]
    --> ⊢ trunc (up c) (N + 1) p q + trunc (tr (dn (tr c))) (N - 1) p q = up c p q + tr (dn (tr c)) p q
    simp only [trunc]
    --> ⊢ ((if p + q < N + 1 then up c p q else 0) + if p + q < N - 1 then tr (dn (tr c)) p q else 0) = up c p q + tr (dn (tr c)) p q
    rw [if_pos (by omega), if_pos (by omega)]
  --> N p q : ℕ  ⊢ (fun N => opZ (trunc c N)) N p q ^ 2 ≤ opZ c p q ^ 2 + tr (opD (tr c)) p q ^ 2
  · rw [show tr (opD (tr c)) p q = tr (dn (tr c)) p q + -1 * up c p q from rfl]
    --> ⊢ (fun N => opZ (trunc c N)) N p q ^ 2 ≤ opZ c p q ^ 2 + (tr (dn (tr c)) p q + -1 * up c p q) ^ 2
    simp only [opZ, tr_trunc, up_trunc, dn_trunc, Pi.add_apply]
    --> ⊢ (trunc (up c) (N + 1) p q + trunc (tr (dn (tr c))) (N - 1) p q) ^ 2 ≤ (up c p q + tr (dn (tr c)) p q) ^ 2 + …
    simp only [trunc]
    --> ⊢ ((if p + q < N + 1 then up c p q else 0) + if p + q < N - 1 then tr (dn (tr c)) p q else 0) ^ 2 ≤ …
    split_ifs <;> nlinarith [sq_nonneg (up c p q), sq_nonneg (tr (dn (tr c)) p q),
      sq_nonneg (up c p q - tr (dn (tr c)) p q)]

lemma conv_D {c : Sq} (h : L2 (opD c)) (h' : L2 (opZ (tr c))) :
    Conv (fun N => opD (trunc c N)) (opD c) := by
  refine ⟨fun p q N hN => ?_, _, _, h, h'.tr, fun N p q => ?_⟩
  --> p q N : ℕ;  hN : N ≥ p + q + 2  ⊢ (fun N => opD (trunc c N)) N p q = opD c p q
  · simp only [opD, tr_trunc, up_trunc, dn_trunc, Pi.add_apply, Pi.smul_apply]
    --> ⊢ trunc (dn c) (N - 1) p q + -1 • trunc (tr (up (tr c))) (N + 1) p q = dn c p q + -1 • tr (up (tr c)) p q
    simp only [trunc]
    --> ⊢ ((if p + q < N - 1 then dn c p q else 0) + -1 • if p + q < N + 1 then tr (up (tr c)) p q else 0) = dn c p q + -1 • tr (up (tr c)) p q
    rw [if_pos (by omega), if_pos (by omega)]
  --> N p q : ℕ  ⊢ (fun N => opD (trunc c N)) N p q ^ 2 ≤ opD c p q ^ 2 + tr (opZ (tr c)) p q ^ 2
  · rw [show tr (opZ (tr c)) p q = tr (up (tr c)) p q + dn c p q from rfl]
    --> ⊢ (fun N => opD (trunc c N)) N p q ^ 2 ≤ opD c p q ^ 2 + (tr (up (tr c)) p q + dn c p q) ^ 2
    simp only [opD, tr_trunc, up_trunc, dn_trunc, Pi.add_apply, Pi.smul_apply, smul_eq_mul]
    --> ⊢ (trunc (dn c) (N - 1) p q + -1 * trunc (tr (up (tr c))) (N + 1) p q) ^ 2 ≤ (dn c p q + -1 * tr (up (tr c)) p q) ^ 2 + (tr (up (tr c)) p q + dn c p q) ^ 2
    simp only [trunc]
    --> ⊢ ((if p + q < N - 1 then dn c p q else 0) + -1 * if p + q < N + 1 then tr (up (tr c)) p q else 0) ^ 2 ≤ …
    split_ifs <;> nlinarith [sq_nonneg (dn c p q), sq_nonneg (tr (up (tr c)) p q),
      sq_nonneg (dn c p q + tr (up (tr c)) p q)]

lemma Qf_lower {k g s b : ℝ} (h : ∀ c, Fs c → 0 ≤ ip c (opH k g s b c)) {c : Sq} (h0 : L2 c)
    (h1 : L2 (opZ c)) (h2 : L2 (opZ (tr c))) (h3 : L2 (opD c)) (h4 : L2 (opD (tr c))) :
    0 ≤ Qf k g s c - b * ip c c := by
  have c0 : Conv (trunc c) c := ⟨fun p q N hN => if_pos (by omega), c, c, h0, h0, fun N p q => by
    --> N p q : ℕ  ⊢ trunc c N p q ^ 2 ≤ c p q ^ 2 + c p q ^ 2
    unfold trunc; /-> ⊢ (if p + q < N then c p q else 0) ^ 2 ≤ c p q ^ 2 + c p q ^ 2 -/ split_ifs <;> nlinarith [sq_nonneg (c p q)]⟩
  have c1 := conv_Z h1 h4
  --> c1 : Conv (fun N => opZ (trunc c N)) (opZ c)
  have c2 := conv_Z h2 h3
  --> c2 : Conv (fun N => opZ (trunc (tr c) N)) (opZ (tr c))
  have c3 := conv_D h3 h2
  --> c3 : Conv (fun N => opD (trunc c N)) (opD c)
  have c4 := conv_D h4 h1
  --> c4 : Conv (fun N => opD (trunc (tr c) N)) (opD (tr c))
  have t : Tendsto (fun N => Qf k g s (trunc c N) - b * ip (trunc c N) (trunc c N)) atTop
      (𝓝 (Qf k g s c - b * ip c c)) := by
    simp only [Qf, tr_trunc]
    exact (((((c3.ip c3).add (c4.ip c4)).div_const 4).add ((c1.ip c1).div_const 2)).add
      ((((c2.ip c0).const_mul k).add ((c1.tr.ip c1).const_mul _)).const_mul s)).sub
      ((c0.ip c0).const_mul b)
  refine ge_of_tendsto' t fun N => ?_
  --> N : ℕ  ⊢ 0 ≤ Qf k g s (trunc c N) - b * ip (trunc c N) (trunc c N)
  have f : Fs (trunc c N) := ⟨N, fun p q h => if_neg (by omega)⟩
  rw [Qf_eq k g s b f]
  --> ⊢ 0 ≤ ip (trunc c N) (opH k g s b (trunc c N))
  exact h _ f

end JT
end

/-! ## Functions

The two components form one complex function `ψ 0 + i ψ 1`, which is expanded in complex Hermite functions. -/

noncomputable section
namespace JT
open Filter Topology Finset ComplexConjugate
open Complex (I normSq)

abbrev Fn := Space → ℂ

/-- Continuous, and decaying faster than every exponential. -/
structure Dec (f : Fn) : Prop where
  cont : Continuous f
  le : ∀ a : ℝ, ∃ C, ∀ x, Real.exp (a * ‖x‖) * ‖f x‖ ≤ C

lemma Dec.add {f g : Fn} (hf : Dec f) (hg : Dec g) : Dec fun x => f x + g x := by
  refine ⟨hf.cont.add hg.cont, fun a => ?_⟩
  --> a : ℝ  ⊢ ∃ C, ∀ (x : Space), Real.exp (a * ‖x‖) * ‖f x + g x‖ ≤ C
  obtain ⟨C, hC⟩ := hf.le a
  --> C : ℝ;  hC : ∀ (x : Space), Real.exp (a * ‖x‖) * ‖f x‖ ≤ C
  obtain ⟨D, hD⟩ := hg.le a
  --> D : ℝ;  hD : ∀ (x : Space), Real.exp (a * ‖x‖) * ‖g x‖ ≤ D
  exact ⟨C + D, fun x => by nlinarith [hC x, hD x, norm_add_le (f x) (g x), Real.exp_pos (a * ‖x‖)]⟩

lemma Dec.grow {f u : Fn} (hf : Dec f) (hu : Continuous u) (b K : ℝ)
    (h : ∀ x, ‖u x‖ ≤ K * Real.exp (b * ‖x‖)) : Dec fun x => u x * f x := by
  refine ⟨hu.mul hf.cont, fun a => ?_⟩
  --> a : ℝ  ⊢ ∃ C, ∀ (x : Space), Real.exp (a * ‖x‖) * ‖u x * f x‖ ≤ C
  obtain ⟨C, hC⟩ := hf.le (a + b)
  --> C : ℝ;  hC : ∀ (x : Space), Real.exp ((a + b) * ‖x‖) * ‖f x‖ ≤ C
  have hK : 0 ≤ K := by simpa using (norm_nonneg _).trans (h 0)
  refine ⟨K * C, fun x => ?_⟩
  --> x : Space  ⊢ Real.exp (a * ‖x‖) * ‖u x * f x‖ ≤ K * C
  calc _ ≤ Real.exp (a * ‖x‖) * (K * Real.exp (b * ‖x‖) * ‖f x‖) := by
        rw [norm_mul]; gcongr; /-> ⊢ ‖u x‖ ≤ K * Real.exp (b * ‖x‖) -/ exact h x
    _ = K * (Real.exp ((a + b) * ‖x‖) * ‖f x‖) := by rw [add_mul, Real.exp_add]; /-> ⊢ Real.exp (a * ‖x‖) * (K * Real.exp (b * ‖x‖) * ‖f x‖) = K * (Real.exp (a * ‖x‖) * Real.exp (b * ‖x‖) * ‖f x‖) -/ ring
    _ ≤ _ := by gcongr; /-> ⊢ Real.exp ((a + b) * ‖x‖) * ‖f x‖ ≤ C -/ exact hC x

lemma Dec.const_mul {f : Fn} (hf : Dec f) (c : ℂ) : Dec fun x => c * f x :=
  hf.grow continuous_const 0 ‖c‖ (by simp)
lemma Dec.mul {f g : Fn} (hf : Dec f) (hg : Dec g) : Dec fun x => f x * g x := by
  obtain ⟨C, hC⟩ := hf.le 0
  --> C : ℝ;  hC : ∀ (x : Space), Real.exp (0 * ‖x‖) * ‖f x‖ ≤ C
  exact hg.grow hf.cont 0 C (by simpa using hC)
lemma Dec.lin {f : Fn} (hf : Dec f) (L : Space →L[ℝ] ℂ) : Dec fun x => L x * f x :=
  hf.grow L.continuous 1 ‖L‖ fun x => (L.le_opNorm x).trans (by
    --> ⊢ ‖L‖ * ‖x‖ ≤ ‖L‖ * Real.exp (1 * ‖x‖)
    gcongr; /-> ⊢ ‖x‖ ≤ Real.exp (1 * ‖x‖) -/ linarith [Real.add_one_le_exp (1 * ‖x‖)])
lemma Dec.sub {f g : Fn} (hf : Dec f) (hg : Dec g) : Dec fun x => f x - g x := by
  simpa [sub_eq_add_neg] using hf.add (hg.const_mul (-1))
lemma Dec.bar {f : Fn} (hf : Dec f) : Dec fun x => conj (f x) :=
  ⟨Complex.continuous_conj.comp hf.cont, by simpa using hf.le⟩
lemma Dec.of_compact {f : Fn} (hf : Continuous f) (h : HasCompactSupport f) : Dec f := by
  refine ⟨hf, fun a => ?_⟩
  --> a : ℝ  ⊢ ∃ C, ∀ (x : Space), Real.exp (a * ‖x‖) * ‖f x‖ ≤ C
  obtain ⟨C, hC⟩ := Continuous.bounded_above_of_compact_support
    (f := fun x => Real.exp (a * ‖x‖) * ‖f x‖) (.mul (by fun_prop) hf.norm) h.norm.mul_left
  --> C : ℝ;  hC : ∀ (x : Space), ‖Real.exp (a * ‖x‖) * ‖f x‖‖ ≤ C
  exact ⟨C, fun x => (le_abs_self _).trans (hC x)⟩

lemma Dec.int {f : Fn} (hf : Dec f) : Integrable f := by
  obtain ⟨C, hC⟩ := hf.le 3
  --> C : ℝ;  hC : ∀ (x : Space), Real.exp (3 * ‖x‖) * ‖f x‖ ≤ C
  refine ((integrable_one_add_norm (E := Space) (r := 3) (by simp; norm_num)).mul_const C).mono'
    hf.cont.aestronglyMeasurable (Eventually.of_forall fun x => ?_)
  --> x : Space  ⊢ ‖f x‖ ≤ (1 + ‖x‖) ^ (-3) * C
  rw [Real.rpow_neg (by positivity), le_inv_mul_iff₀ (by positivity)]
  --> ⊢ (1 + ‖x‖) ^ 3 * ‖f x‖ ≤ C
  refine le_trans ?_ (hC x)
  --> ⊢ (1 + ‖x‖) ^ 3 * ‖f x‖ ≤ Real.exp (3 * ‖x‖) * ‖f x‖
  rw [mul_comm 3, Real.exp_mul]
  --> ⊢ (1 + ‖x‖) ^ 3 * ‖f x‖ ≤ Real.exp ‖x‖ ^ 3 * ‖f x‖
  gcongr
  --> ⊢ 1 + ‖x‖ ≤ Real.exp ‖x‖
  linarith [Real.add_one_le_exp ‖x‖]

lemma Dec.memLp {f : Fn} (hf : Dec f) : MemLp f 2 :=
  (memLp_two_iff_integrable_sq_norm hf.cont.aestronglyMeasurable).2 (by
    --> ⊢ Integrable (fun x => ‖f x‖ ^ 2) volume
    simpa [sq] using (hf.mul hf).int.norm)

def pd (v : Space) (f : Fn) : Fn := fun x => fderiv ℝ f x v

/-- Differentiable, and decaying together with its derivatives. -/
structure Good (f : Fn) : Prop where
  smooth : ContDiff ℝ (⊤ : ℕ∞) f
  dec : Dec f
  der : ∀ v, Dec (pd v f)

lemma Good.diff {f : Fn} (h : Good f) : Differentiable ℝ f := h.smooth.differentiable (by simp)

lemma pd_add {f g : Fn} (hf : Differentiable ℝ f) (hg : Differentiable ℝ g) (v : Space) :
    pd v (fun x => f x + g x) = fun x => pd v f x + pd v g x := by
  ext x; /-> x : Space  ⊢ pd v (fun x => f x + g x) x = pd v f x + pd v g x -/ simp [pd, fderiv_fun_add (hf x) (hg x)]
lemma pd_mul {f g : Fn} (hf : Differentiable ℝ f) (hg : Differentiable ℝ g) (v : Space) :
    pd v (fun x => f x * g x) = fun x => pd v f x * g x + f x * pd v g x := by
  ext x; simp [pd, fderiv_fun_mul (hf x) (hg x)]; /-> x : Space  ⊢ f x * (fderiv ℝ g x) v + g x * (fderiv ℝ f x) v = (fderiv ℝ f x) v * g x + f x * (fderiv ℝ g x) v -/ ring
lemma pd_const_mul {f : Fn} (hf : Differentiable ℝ f) (c : ℂ) (v : Space) :
    pd v (fun x => c * f x) = fun x => c * pd v f x := by
  rw [pd_mul (differentiable_const c) hf]; /-> ⊢ (fun x => pd v (fun x => c) x * f x + c * pd v f x) = fun x => c * pd v f x -/ simp [pd]
lemma pd_lin {f : Fn} (hf : Differentiable ℝ f) (L : Space →L[ℝ] ℂ) (v : Space) :
    pd v (fun x => L x * f x) = fun x => L v * f x + L x * pd v f x := by
  rw [pd_mul L.differentiable hf]; /-> ⊢ (fun x => pd v (⇑L) x * f x + L x * pd v f x) = fun x => L v * f x + L x * pd v f x -/ simp [pd]
lemma pd_bar {f : Fn} (hf : Differentiable ℝ f) (v : Space) :
    pd v (fun x => conj (f x)) = fun x => conj (pd v f x) := by
  ext x
  --> x : Space  ⊢ pd v (fun x => (starRingEnd ℂ) (f x)) x = (starRingEnd ℂ) (pd v f x)
  exact congr($((Complex.conjCLE.hasFDerivAt.comp x (hf x).hasFDerivAt).fderiv) v)

lemma Good.add {f g : Fn} (hf : Good f) (hg : Good g) : Good fun x => f x + g x :=
  ⟨hf.smooth.add hg.smooth, hf.dec.add hg.dec, fun v => by
    --> ⊢ Dec (pd v fun x => f x + g x)
    rw [pd_add hf.diff hg.diff]; /-> ⊢ Dec fun x => pd v f x + pd v g x -/ exact (hf.der v).add (hg.der v)⟩
lemma Good.const_mul {f : Fn} (hf : Good f) (c : ℂ) : Good fun x => c * f x :=
  ⟨contDiff_const.mul hf.smooth, hf.dec.const_mul c, fun v => by
    --> ⊢ Dec (pd v fun x => c * f x)
    rw [pd_const_mul hf.diff]; /-> ⊢ Dec fun x => c * pd v f x -/ exact (hf.der v).const_mul c⟩
lemma Good.lin {f : Fn} (hf : Good f) (L : Space →L[ℝ] ℂ) : Good fun x => L x * f x :=
  ⟨L.contDiff.mul hf.smooth, hf.dec.lin L, fun v => by
    --> ⊢ Dec (pd v fun x => L x * f x)
    rw [pd_lin hf.diff]; /-> ⊢ Dec fun x => L v * f x + L x * pd v f x -/ exact (hf.dec.const_mul _).add ((hf.der v).lin L)⟩
lemma Good.bar {f : Fn} (hf : Good f) : Good fun x => conj (f x) :=
  ⟨Complex.conjCLE.contDiff.comp hf.smooth, hf.dec.bar, fun v => by
    --> ⊢ Dec (pd v fun x => (starRingEnd ℂ) (f x))
    rw [pd_bar hf.diff]; /-> ⊢ Dec fun x => (starRingEnd ℂ) (pd v f x) -/ exact (hf.der v).bar⟩
lemma Good.of_compact {f : Fn} (hf : ContDiff ℝ (⊤ : ℕ∞) f) (h : HasCompactSupport f) : Good f :=
  ⟨hf, .of_compact hf.continuous h, fun v =>
    .of_compact ((hf.continuous_fderiv (by simp)).clm_apply continuous_const) (h.fderiv_apply ℝ v)⟩

def zz : Space →L[ℝ] ℂ :=
  Complex.ofRealCLM.comp (EuclideanSpace.proj 0) + I • Complex.ofRealCLM.comp (EuclideanSpace.proj 1)
def zb : Space →L[ℝ] ℂ := Complex.conjCLE.toContinuousLinearMap.comp zz
lemma zz_eq (x : Space) : zz x = x 0 + I * x 1 := rfl
lemma conj_zz (x : Space) : conj (zz x) = zb x := rfl
lemma conj_zb (x : Space) : conj (zb x) = zz x := Complex.conj_conj _
lemma zb_eq (x : Space) : zb x = x 0 - I * x 1 := by simp [← conj_zz, zz_eq, sub_eq_add_neg]
lemma norm_sq_eq (x : Space) : ‖x‖ ^ 2 = x 0 ^ 2 + x 1 ^ 2 := by
  simp [EuclideanSpace.norm_sq_eq]
lemma inner_eq (x v : Space) : inner ℝ x v = x 0 * v 0 + x 1 * v 1 := by
  simp [PiLp.inner_apply, mul_comm]

def ax (i : Fin 2) : Space := EuclideanSpace.single i 1
def dd (f : Fn) : Fn := fun x => pd (ax 0) f x - I * pd (ax 1) f x
lemma Good.dd {f : Fn} (h : Good f) : Dec (dd f) := (h.der _).sub ((h.der _).const_mul I)

def gauss : Fn := fun x => (Real.exp (-1 / 2 * ‖x‖ ^ 2) : ℝ)

lemma pd_gauss (v x : Space) : pd v gauss x = -(inner ℝ v x : ℝ) * gauss x := by
  have h : HasFDerivAt gauss _ x := Complex.ofRealCLM.hasFDerivAt.comp x
    (((hasStrictFDerivAt_norm_sq x).hasFDerivAt.const_mul (-1 / 2 : ℝ)).exp)
  --> h : HasFDerivAt gauss (Complex.ofRealCLM ∘SL (Real.exp (-1 / 2 * ‖x‖ ^ 2) • (-1 / 2) • 2 • (innerSL ℝ) x)) x
  simp [pd, h.fderiv, gauss, real_inner_comm x]; /-> ⊢ Complex.exp (-1 / 2 * ↑‖x‖ ^ 2) * (-1 / 2 * (2 * ↑(inner ℝ x v))) = -(↑(inner ℝ x v) * Complex.exp (-1 / 2 * ↑‖x‖ ^ 2)) -/ ring

lemma good_gauss : Good gauss := by
  have s : ContDiff ℝ (⊤ : ℕ∞) gauss :=
    Complex.ofRealCLM.contDiff.comp (contDiff_const.mul (contDiff_norm_sq ℝ)).exp
  have d : Dec gauss := ⟨s.continuous, fun a => ⟨Real.exp (a ^ 2 / 2), fun x => by
    --> a : ℝ;  x : Space  ⊢ Real.exp (a * ‖x‖) * ‖gauss x‖ ≤ Real.exp (a ^ 2 / 2)
    rw [gauss, Complex.norm_of_nonneg (Real.exp_pos _).le, ← Real.exp_add, Real.exp_le_exp]
    --> ⊢ a * ‖x‖ + -1 / 2 * ‖x‖ ^ 2 ≤ a ^ 2 / 2
    nlinarith [sq_nonneg (a - ‖x‖)]⟩⟩
  refine ⟨s, d, fun v => ?_⟩
  --> v : Space  ⊢ Dec (pd v gauss)
  rw [funext (pd_gauss v)]
  --> ⊢ Dec fun x => -↑(inner ℝ v x) * gauss x
  exact d.lin (-Complex.ofRealCLM.comp (innerSL ℝ v))

/-- The complex Hermite functions. -/
def he : ℕ → ℕ → Fn
  | 0, q => fun x => zb x ^ q * gauss x
  | p + 1, q => fun x => zz x * he p q x + -(q : ℂ) * he p (q - 1) x

lemma he_succ (p q : ℕ) (x : Space) : he (p + 1) q x = zz x * he p q x - q * he p (q - 1) x := by
  simp [he, sub_eq_add_neg]

lemma he_succ' (p q : ℕ) (x : Space) : he p (q + 1) x = zb x * he p q x - p * he (p - 1) q x := by
  induction p generalizing q with
  --> ⊢ he 0 (q + 1) x = zb x * he 0 q x - ↑0 * he (0 - 1) q x
  | zero => simp [he]; /-> ⊢ zb x ^ (q + 1) * gauss x = zb x * (zb x ^ q * gauss x) -/ ring
  | succ p ih =>
    --> ih : ∀ (q : ℕ), he p (q + 1) x = zb x * he p q x - ↑p * he (p - 1) q x
    --> ⊢ he (p + 1) (q + 1) x = zb x * he (p + 1) q x - ↑(p + 1) * he (p + 1 - 1) q x
    have h1 : (q : ℂ) * he p q x = q * (zb x * he p (q - 1) x - p * he (p - 1) (q - 1) x) := by
      rcases q with _ | q <;> simp [ih]
    have h2 : (p : ℂ) * he p q x = p * (zz x * he (p - 1) q x - q * he (p - 1) (q - 1) x) := by
      rcases p with _ | p <;> simp [he_succ]
    simp only [he_succ, ih, Nat.add_sub_cancel]
    --> ⊢ zz x * (zb x * he p q x - ↑p * he (p - 1) q x) - ↑(q + 1) * he p q x = zb x * (zz x * he p q x - ↑q * he p (q - 1) x) - ↑(p + 1) * he p q x
    push_cast
    --> ⊢ … - (↑q + 1) * he p q x = … - (↑p + 1) * he p q x
    linear_combination h2 - h1

lemma conj_he (p q : ℕ) (x : Space) : conj (he p q x) = he q p x := by
  induction p generalizing q with
  | zero =>
    --> ⊢ (starRingEnd ℂ) (he 0 q x) = he q 0 x
    induction q with
    --> ⊢ (starRingEnd ℂ) (he 0 0 x) = he 0 0 x
    | zero => simp only [he, pow_zero, one_mul, gauss, Complex.conj_ofReal]
    --> ih : (starRingEnd ℂ) (he 0 q x) = he q 0 x  ⊢ (starRingEnd ℂ) (he 0 (q + 1) x) = he (q + 1) 0 x
    | succ q ih => simp [he_succ, he_succ', ih, conj_zb]
  --> ih : ∀ (q : ℕ), (starRingEnd ℂ) (he p q x) = he q p x
  --> ⊢ (starRingEnd ℂ) (he (p + 1) q x) = he q (p + 1) x
  | succ p ih => simp [he_succ, he_succ', ih, conj_zz]

lemma good_he (p q : ℕ) : Good (he p q) := by
  induction p generalizing q with
  | zero =>
    --> ⊢ Good (he 0 q)
    induction q with
    --> ⊢ Good (he 0 0)
    | zero => simpa [he] using good_gauss
    --> ih : Good (he 0 q)  ⊢ Good (he 0 (q + 1))
    | succ q ih => rw [funext (he_succ' 0 q)]; /-> ⊢ Good fun x => zb x * he 0 q x - ↑0 * he (0 - 1) q x -/ simpa using ih.lin zb
  --> ih : ∀ (q : ℕ), Good (he p q)  ⊢ Good (he (p + 1) q)
  | succ p ih => exact ((ih q).lin zz).add ((ih _).const_mul _)

lemma dd_he (p q : ℕ) (x : Space) : dd (he p q) x = 2 * p * he (p - 1) q x - zb x * he p q x := by
  have z0 : zz (ax 0) = 1 := by simp [zz_eq, ax]
  have z1 : zz (ax 1) = I := by simp [zz_eq, ax]
  induction p generalizing q with
  | zero =>
    --> ⊢ dd (he 0 q) x = 2 * ↑0 * he (0 - 1) q x - zb x * he 0 q x
    induction q with
    --> ⊢ dd (he 0 0) x = 2 * ↑0 * he (0 - 1) 0 x - zb x * he 0 0 x
    | zero => simp [he, dd, pd_gauss, inner_eq, ax, zb_eq]; /-> ⊢ -(↑(x.ofLp 0) * gauss x) + I * (↑(x.ofLp 1) * gauss x) = -((↑(x.ofLp 0) - I * ↑(x.ofLp 1)) * gauss x) -/ ring
    | succ q ih =>
      --> ih : dd (he 0 q) x = 2 * ↑0 * he (0 - 1) q x - zb x * he 0 q x
      --> ⊢ dd (he 0 (q + 1)) x = 2 * ↑0 * he (0 - 1) (q + 1) x - zb x * he 0 (q + 1) x
      rw [funext (he_succ' 0 q)]
      --> ⊢ dd (fun x => zb x * he 0 q x - ↑0 * he (0 - 1) q x) x = 2 * ↑0 * (fun x => zb x * he 0 q x - ↑0 * he (0 - 1) q x) x - zb x * (fun x => zb x * he 0 q x - ↑0 * he (0 - 1) q x) x
      simp only [Nat.cast_zero, zero_mul, sub_zero, dd, pd_lin (good_he _ _).diff] at ih ⊢
      --> ih : pd (ax 0) (he 0 q) x - I * pd (ax 1) (he 0 q) x = 2 * 0 * he (0 - 1) q x - zb x * he 0 q x
      --> ⊢ zb (ax 0) * he 0 q x + zb x * pd (ax 0) (he 0 q) x - I * (zb (ax 1) * he 0 q x + zb x * pd (ax 1) (he 0 q) x) = 2 * 0 * (zb x * he 0 q x) - zb x * (zb x * he 0 q x)
      rw [← conj_zz (ax 0), ← conj_zz (ax 1), z0, z1, map_one, Complex.conj_I]
      --> ⊢ 1 * he 0 q x + zb x * pd (ax 0) (he 0 q) x - I * (-I * he 0 q x + zb x * pd (ax 1) (he 0 q) x) = …
      linear_combination zb x * ih + he 0 q x * Complex.I_sq
  | succ p ih =>
    --> ih : ∀ (q : ℕ), dd (he p q) x = 2 * ↑p * he (p - 1) q x - zb x * he p q x
    --> ⊢ dd (he (p + 1) q) x = 2 * ↑(p + 1) * he (p + 1 - 1) q x - zb x * he (p + 1) q x
    have h2 : (p : ℂ) * he p q x = p * (zz x * he (p - 1) q x - q * he (p - 1) (q - 1) x) := by
      rcases p with _ | p <;> simp [he_succ]
    simp only [dd, he, pd_add ((good_he _ _).lin zz).diff ((good_he _ _).const_mul _).diff,
      pd_lin (good_he _ _).diff, pd_const_mul (good_he _ _).diff, z0, z1, Nat.add_sub_cancel] at ih ⊢
    --> ih : ∀ (q : ℕ), pd (ax 0) (he p q) x - I * pd (ax 1) (he p q) x = 2 * ↑p * he (p - 1) q x - zb x * he p q x
    --> ⊢ 1 * he p q x + zz x * pd (ax 0) (he p q) x + -↑q * pd (ax 0) (he p (q - 1)) x - I * (I * he p q x + zz x * pd (ax 1) (he p q) x + -↑q * pd (ax 1) (he p (q - 1)) x) = 2 * ↑(p + 1) * he p q x - zb x * (zz x * he p q x + -↑q * he p (q - 1) x)
    push_cast
    --> ⊢ … = 2 * (↑p + 1) * he p q x - …
    linear_combination zz x * ih q - q * ih (q - 1) - he p q x * Complex.I_sq - 2 * h2

/-- The overlap of `f` with a Hermite function. -/
def mo (f : Fn) (p q : ℕ) : ℂ := ∫ x, he q p x * f x

lemma Dec.int_he {f : Fn} (h : Dec f) (p q : ℕ) : Integrable fun x => he p q x * f x :=
  ((good_he p q).dec.mul h).int

lemma integral_comb {f g h : Fn} (hf : Integrable f) (hg : Integrable g) (a b : ℂ)
    (e : ∀ x, h x = a * f x + b * g x) : ∫ x, h x = a * (∫ x, f x) + b * ∫ x, g x := by
  simp only [e, integral_add (hf.const_mul a) (hg.const_mul b), integral_const_mul]

lemma mo_bar (f : Fn) (p q : ℕ) : mo (fun x => conj (f x)) p q = conj (mo f q p) := by
  simp [mo, ← integral_conj, conj_he]
lemma mo_zz {f : Fn} (h : Dec f) (p q : ℕ) :
    mo (fun x => zz x * f x) p q = 1 * mo f p (q + 1) + p * mo f (p - 1) q :=
  integral_comb (h.int_he _ _) (h.int_he _ _) _ _ fun x => by rw [he_succ]; /-> ⊢ he q p x * (fun x => zz x * f x) x = 1 * ((zz x * he q p x - ↑p * he q (p - 1) x) * f x) + ↑p * (he q (p - 1) x * f x) -/ ring
lemma mo_zb {f : Fn} (h : Dec f) (p q : ℕ) :
    mo (fun x => zb x * f x) p q = 1 * mo f (p + 1) q + q * mo f p (q - 1) :=
  integral_comb (h.int_he _ _) (h.int_he _ _) _ _ fun x => by rw [he_succ']; /-> ⊢ he q p x * (fun x => zb x * f x) x = 1 * ((zb x * he q p x - ↑q * he (q - 1) p x) * f x) + ↑q * (he (q - 1) p x * f x) -/ ring

lemma by_parts {f g : Fn} (hf : Good f) (hg : Good g) : ∫ x, f x * dd g x = ∫ x, -dd f x * g x := by
  have h : ∀ v, ∫ x, f x * pd v g x = -∫ x, pd v f x * g x := fun v =>
    integral_mul_fderiv_eq_neg_fderiv_mul_of_integrable ((hf.der v).mul hg.dec).int
      (hf.dec.mul (hg.der v)).int (hf.dec.mul hg.dec).int (fun x _ => hf.diff x) fun x _ => hg.diff x
  rw [integral_comb (h := fun x => f x * dd g x) (hf.dec.mul (hg.der (ax 0))).int
      (hf.dec.mul (hg.der (ax 1))).int 1 (-I) fun x => by simp only [dd]; /-> x : Space  ⊢ f x * (pd (ax 0) g x - I * pd (ax 1) g x) = 1 * (f x * pd (ax 0) g x) + -I * (f x * pd (ax 1) g x) -/ ring,
    integral_comb (h := fun x => -dd f x * g x) ((hf.der (ax 0)).mul hg.dec).int
      ((hf.der (ax 1)).mul hg.dec).int (-1) I fun x => by simp only [dd]; ring, h, h]
  --> ⊢ (1 * -∫ (x : Space), pd (ax 0) f x * g x) + -I * -∫ (x : Space), pd (ax 1) f x * g x = (-1 * ∫ (x : Space), pd (ax 0) f x * g x) + I * ∫ (x : Space), pd (ax 1) f x * g x
  ring

lemma mo_dd {f : Fn} (h : Good f) (p q : ℕ) :
    mo (dd f) p q = 1 * mo f (p + 1) q + -(q : ℂ) * mo f p (q - 1) :=
  (by_parts (good_he q p) h).trans <|
    integral_comb (h.dec.int_he _ _) (h.dec.int_he _ _) _ _ fun x => by rw [dd_he, he_succ']; /-> ⊢ -(2 * ↑q * he (q - 1) p x - zb x * he q p x) * f x = 1 * ((zb x * he q p x - ↑q * he (q - 1) p x) * f x) + -↑q * (he (q - 1) p x * f x) -/ ring

/-- The squared norm of the Gaussian. -/
def Z0 : ℝ := ∫ x, ‖gauss x * gauss x‖
lemma Z0_pos : 0 < Z0 :=
  integral_pos_of_integrable_nonneg_nonzero (x := 0) (good_gauss.dec.mul good_gauss.dec).cont.norm
    (good_gauss.dec.mul good_gauss.dec).int.norm (fun _ => norm_nonneg _) (by simp [gauss])

lemma mo_he (a b p q : ℕ) : mo (he a b) p q = if a = p ∧ b = q then ((Z0 * wt p q : ℝ) : ℂ) else 0 := by
  have h1 : ∀ a b p q, mo (he a b) (p + 1) q = a * mo (he (a - 1) b) p q := by
    intro a b p q
    have e : mo (dd (he a b)) p q = 2 * a * mo (he (a - 1) b) p q +
        -1 * mo (fun x => zb x * he a b x) p q :=
      integral_comb ((good_he _ _).dec.int_he _ _) (((good_he _ _).dec.lin zb).int_he _ _) _ _
        fun x => by rw [dd_he]; /-> x : Space  ⊢ he q p x * (2 * ↑a * he (a - 1) b x - zb x * he a b x) = 2 * ↑a * (he q p x * he (a - 1) b x) + -1 * (he q p x * (zb x * he a b x)) -/ ring
    rw [mo_dd (good_he a b), mo_zb (good_he a b).dec] at e
    --> e : 1 * mo (he a b) (p + 1) q + -↑q * mo (he a b) p (q - 1) = 2 * ↑a * mo (he (a - 1) b) p q + -1 * (1 * mo (he a b) (p + 1) q + ↑q * mo (he a b) p (q - 1))
    linear_combination e / 2
  have h2 : ∀ a b p q, mo (he a b) p q = conj (mo (he b a) q p) := fun a b p q => by
    --> ⊢ mo (he a b) p q = (starRingEnd ℂ) (mo (he b a) q p)
    simp only [← mo_bar, conj_he]
  have h3 : ∀ a b p q, mo (he a b) p (q + 1) = b * mo (he a (b - 1)) p q := fun a b p q => by
    --> ⊢ mo (he a b) p (q + 1) = ↑b * mo (he a (b - 1)) p q
    rw [h2, h1, h2 a]; /-> ⊢ (starRingEnd ℂ) (↑b * mo (he (b - 1) a) q p) = ↑b * (starRingEnd ℂ) (mo (he (b - 1) a) q p) -/ simp
  induction p generalizing a with
  | succ p ih =>
    --> ih : ∀ (a : ℕ), mo (he a b) p q = if a = p ∧ b = q then ↑(Z0 * wt p q) else 0
    --> ⊢ mo (he a b) (p + 1) q = if a = p + 1 ∧ b = q then ↑(Z0 * wt (p + 1) q) else 0
    rw [h1, ih]
    --> ⊢ (↑a * if a - 1 = p ∧ b = q then ↑(Z0 * wt p q) else 0) = if a = p + 1 ∧ b = q then ↑(Z0 * wt (p + 1) q) else 0
    rcases a with _ | a
    --> ⊢ (↑0 * if 0 - 1 = p ∧ b = q then ↑(Z0 * wt p q) else 0) = if 0 = p + 1 ∧ b = q then ↑(Z0 * wt (p + 1) q) else 0
    · simp
    --> ⊢ (↑(a + 1) * if a + 1 - 1 = p ∧ b = q then ↑(Z0 * wt p q) else 0) = if a + 1 = p + 1 ∧ b = q then ↑(Z0 * wt (p + 1) q) else 0
    · by_cases h : a = p ∧ b = q <;> simp [h, wt_succ]; /-> h : a = p ∧ b = q  ⊢ (↑p + 1) * (↑Z0 * ↑(wt p q)) = ↑Z0 * ((↑p + 1) * ↑(wt p q)) -/ ring
  | zero =>
    --> ⊢ mo (he a b) 0 q = if a = 0 ∧ b = q then ↑(Z0 * wt 0 q) else 0
    induction q generalizing b with
    | succ q ih =>
      --> ih : ∀ (b : ℕ), mo (he a b) 0 q = if a = 0 ∧ b = q then ↑(Z0 * wt 0 q) else 0
      --> ⊢ mo (he a b) 0 (q + 1) = if a = 0 ∧ b = q + 1 then ↑(Z0 * wt 0 (q + 1)) else 0
      rw [h3, ih]
      --> ⊢ (↑b * if a = 0 ∧ b - 1 = q then ↑(Z0 * wt 0 q) else 0) = if a = 0 ∧ b = q + 1 then ↑(Z0 * wt 0 (q + 1)) else 0
      rcases b with _ | b
      --> ⊢ (↑0 * if a = 0 ∧ 0 - 1 = q then ↑(Z0 * wt 0 q) else 0) = if a = 0 ∧ 0 = q + 1 then ↑(Z0 * wt 0 (q + 1)) else 0
      · simp
      --> ⊢ (↑(b + 1) * if a = 0 ∧ b + 1 - 1 = q then ↑(Z0 * wt 0 q) else 0) = if a = 0 ∧ b + 1 = q + 1 then ↑(Z0 * wt 0 (q + 1)) else 0
      · by_cases h : a = 0 ∧ b = q <;> simp [h, wt_succ']; /-> h : a = 0 ∧ b = q  ⊢ (↑q + 1) * (↑Z0 * ↑(wt 0 q)) = ↑Z0 * ((↑q + 1) * ↑(wt 0 q)) -/ ring
    | zero =>
      --> ⊢ mo (he a b) 0 0 = if a = 0 ∧ b = 0 then ↑(Z0 * wt 0 0) else 0
      rw [show mo (he a b) 0 0 = mo (he 0 0) b a by simp only [mo, mul_comm]]
      --> ⊢ mo (he 0 0) b a = if a = 0 ∧ b = 0 then ↑(Z0 * wt 0 0) else 0
      rcases a with _ | a
      --> ⊢ mo (he 0 0) b 0 = if 0 = 0 ∧ b = 0 then ↑(Z0 * wt 0 0) else 0
      · rcases b with _ | b
        --> ⊢ mo (he 0 0) 0 0 = if 0 = 0 ∧ 0 = 0 then ↑(Z0 * wt 0 0) else 0
        · simp only [mo, he, Z0, wt, and_self, if_true, Nat.factorial_zero, Nat.cast_one, mul_one,
            pow_zero, one_mul, ← integral_complex_ofReal, gauss, norm_mul,
            Complex.norm_of_nonneg (Real.exp_pos _).le, Complex.ofReal_mul]
        --> ⊢ mo (he 0 0) (b + 1) 0 = if 0 = 0 ∧ b + 1 = 0 then ↑(Z0 * wt 0 0) else 0
        · simp [h1]
      --> ⊢ mo (he 0 0) b (a + 1) = if a + 1 = 0 ∧ b = 0 then ↑(Z0 * wt 0 0) else 0
      · simp [h3]

open FourierTransform in
/-- The Hermite functions are complete. -/
lemma complete {u : Fn} (hu : MemLp u 2) (h : ∀ p q, mo u p q = 0) : ∀ᵐ x, u x = 0 := by
  have int : ∀ {f : Fn}, Dec f → Integrable fun x => f x * u x := fun hf => hf.memLp.integrable_mul hu
  have four : ∀ w, 𝓕 (fun x => gauss x * u x) w = 0 := by
    intro w
    --> w : Space
    obtain ⟨a, b, hab⟩ : ∃ a b : ℂ, ∀ x, (-2 * Real.pi * inner ℝ x w : ℝ) * I = (a • zz + b • zb) x :=
      ⟨-Real.pi * (I * w 0 + w 1), -Real.pi * (I * w 0 - w 1), fun x => by
        --> x : Space
        --> ⊢ ↑(-2 * Real.pi * inner ℝ x w) * I = ((-↑Real.pi * (I * ↑(w.ofLp 0) + ↑(w.ofLp 1))) • zz + (-↑Real.pi * (I * ↑(w.ofLp 0) - ↑(w.ofLp 1))) • zb) x
        simp [zz_eq, zb_eq, inner_eq]; /-> ⊢ -(2 * ↑Real.pi * (↑(x.ofLp 0) * ↑(w.ofLp 0) + ↑(x.ofLp 1) * ↑(w.ofLp 1)) * I) = -(↑Real.pi * (I * ↑(w.ofLp 0) + ↑(w.ofLp 1)) * (↑(x.ofLp 0) + I * ↑(x.ofLp 1))) + -(↑Real.pi * (I * ↑(w.ofLp 0) - ↑(w.ofLp 1)) * (↑(x.ofLp 0) - I * ↑(x.ofLp 1))) -/ ring⟩
    set L := a • zz + b • zb
    have dec : ∀ n p q, Dec fun x => L x ^ n * he p q x := by
      intro n p q
      --> n p q : ℕ
      induction n with
      --> ⊢ Dec fun x => L x ^ 0 * he p q x
      | zero => simpa using (good_he p q).dec
      --> ih : Dec fun x => L x ^ n * he p q x  ⊢ Dec fun x => L x ^ (n + 1) * he p q x
      | succ n ih => simpa only [pow_succ', mul_assoc] using ih.lin L
    have zero : ∀ n p q, ∫ x, L x ^ n * he p q x * u x = 0 := by
      intro n
      --> n : ℕ  ⊢ ∀ (p q : ℕ), ∫ (x : Space), L x ^ n * he p q x * u x = 0
      induction n with
      --> ⊢ ∀ (p q : ℕ), ∫ (x : Space), L x ^ 0 * he p q x * u x = 0
      | zero => exact fun p q => by simpa [mo] using h q p
      | succ n ih =>
        --> ih : ∀ (p q : ℕ), ∫ (x : Space), L x ^ n * he p q x * u x = 0
        --> ⊢ ∀ (p q : ℕ), ∫ (x : Space), L x ^ (n + 1) * he p q x * u x = 0
        intro p q
        --> p q : ℕ
        rw [integral_comb (int ((dec n p q).lin zz)) (int ((dec n p q).lin zb)) a b
            fun x => by rw [pow_succ, show L x = a * zz x + b * zb x from rfl]; /-> x : Space  ⊢ (a * zz x + b * zb x) ^ n * (a * zz x + b * zb x) * he p q x * u x = a * (zz x * ((a * zz x + b * zb x) ^ n * he p q x) * u x) + b * (zb x * ((a * zz x + b * zb x) ^ n * he p q x) * u x) -/ ring,
          integral_comb (h := fun x => zz x * _ * _) (int (dec n (p + 1) q)) (int (dec n p (q - 1))) 1 q
            fun x => by rw [he_succ]; /-> x : Space  ⊢ zz x * (L x ^ n * he p q x) * u x = 1 * (L x ^ n * (zz x * he p q x - ↑q * he p (q - 1) x) * u x) + ↑q * (L x ^ n * he p (q - 1) x * u x) -/ ring,
          integral_comb (h := fun x => zb x * _ * _) (int (dec n p (q + 1))) (int (dec n (p - 1) q)) 1 p
            fun x => by rw [he_succ']; /-> x : Space  ⊢ zb x * (L x ^ n * he p q x) * u x = 1 * (L x ^ n * (zb x * he p q x - ↑p * he (p - 1) q x) * u x) + ↑p * (L x ^ n * he (p - 1) q x * u x) -/ ring]
        --> ⊢ a * ((1 * ∫ (x : Space), L x ^ n * he (p + 1) q x * u x) + ↑q * ∫ (x : Space), L x ^ n * he p (q - 1) x * u x) + b * ((1 * ∫ (x : Space), L x ^ n * he p (q + 1) x * u x) + ↑p * ∫ (x : Space), L x ^ n * he (p - 1) q x * u x) = 0
        simp [ih]
    have series : ∀ x, HasSum (fun n => ‖L x‖ ^ n / n.factorial * ‖gauss x * u x‖)
        (Real.exp ‖L x‖ * ‖gauss x * u x‖) := fun x => by
      --> x : Space
      --> ⊢ HasSum (fun n => ‖L x‖ ^ n / ↑n.factorial * ‖gauss x * u x‖) (Real.exp ‖L x‖ * ‖gauss x * u x‖)
      rw [Real.exp_eq_exp_ℝ]; /-> ⊢ HasSum (fun n => ‖L x‖ ^ n / ↑n.factorial * ‖gauss x * u x‖) (NormedSpace.exp ‖L x‖ * ‖gauss x * u x‖) -/ exact (NormedSpace.expSeries_div_hasSum_exp ‖L x‖).mul_right _
    have key := hasSum_integral_of_dominated_convergence (μ := volume)
      (F := fun (n : ℕ) x => L x ^ n / n.factorial * (gauss x * u x))
      (f := fun x => Complex.exp (L x) * (gauss x * u x))
      (fun n x => ‖L x‖ ^ n / n.factorial * ‖gauss x * u x‖)
      (fun n => (Continuous.aestronglyMeasurable (by fun_prop)).mul (int good_gauss.dec).1)
      (fun n => Eventually.of_forall fun x => by simp)
      (Eventually.of_forall fun x => (series x).summable)
      (by
        --> ⊢ Integrable (fun a => ∑' (n : ℕ), ‖L a‖ ^ n / ↑n.factorial * ‖gauss a * u a‖) volume
        have d := good_gauss.dec.grow (u := fun x => (Real.exp ‖L x‖ : ℝ)) (by fun_prop) ‖L‖ 1
          fun x => by simpa using L.le_opNorm x
        --> d : Dec fun x => ↑(Real.exp ‖L x‖) * gauss x
        simp only [fun x => (series x).tsum_eq]
        --> ⊢ Integrable (fun a => Real.exp ‖L a‖ * ‖gauss a * u a‖) volume
        simpa [mul_assoc] using (int d).norm)
      (Eventually.of_forall fun x => by
        --> x : Space
        --> ⊢ HasSum (fun n => L x ^ n / ↑n.factorial * (gauss x * u x)) (Complex.exp (L x) * (gauss x * u x))
        rw [Complex.exp_eq_exp_ℂ]; /-> ⊢ HasSum (fun n => L x ^ n / ↑n.factorial * (gauss x * u x)) (NormedSpace.exp (L x) * (gauss x * u x)) -/ exact (NormedSpace.expSeries_div_hasSum_exp (L x)).mul_right _)
    --> key : HasSum (fun n => ∫ (a : Space), L a ^ n / ↑n.factorial * (gauss a * u a)) (∫ (a : Space), Complex.exp (L a) * (gauss a * u a))
    have terms : ∀ n : ℕ, ∫ x, L x ^ n / n.factorial * (gauss x * u x) = 0 := fun n => by
      --> n : ℕ  ⊢ ∫ (x : Space), L x ^ n / ↑n.factorial * (gauss x * u x) = 0
      have := zero n 0 0
      --> this : ∫ (x : Space), L x ^ n * he 0 0 x * u x = 0
      simp only [he, pow_zero, one_mul, mul_assoc] at this
      --> this : ∫ (x : Space), L x ^ n * (gauss x * u x) = 0
      simp only [div_mul_eq_mul_div, integral_div, this, zero_div]
    simp only [terms] at key
    --> key : HasSum (fun n => 0) (∫ (a : Space), Complex.exp (L a) * (gauss a * u a))
    simpa only [Real.fourier_eq', hab, smul_eq_mul] using key.unique hasSum_zero
  have := ae_eq_zero_of_integral_contDiff_smul_eq_zero (int good_gauss.dec).locallyIntegrable
    fun g hg hs => by
      --> g : Space → ℝ;  hg : ContDiff ℝ (↑⊤) g;  hs : HasCompactSupport g
      --> ⊢ ∫ (x : Space), g x • (gauss x * u x) ∂volume = 0
      let φ : SchwartzMap Space ℂ := (hs.comp_left (g := Complex.ofRealCLM) (by simp)).toSchwartzMap
        (Complex.ofRealCLM.contDiff.comp hg)
      have e : ∫ x, 𝓕 ⇑(𝓕⁻ φ : SchwartzMap Space ℂ) x • (gauss x * u x) =
          ∫ x, (𝓕⁻ φ : SchwartzMap Space ℂ) x • 𝓕 (fun x => gauss x * u x) x := by
        have := VectorFourier.integral_fourierIntegral_smul_eq_flip (L := innerₗ Space)
          Real.continuous_fourierChar continuous_inner ((𝓕⁻ φ : SchwartzMap Space ℂ).integrable (μ := volume))
          (int good_gauss.dec)
        --> this : ∫ (ξ : Space), VectorFourier.fourierIntegral 𝐞 volume (innerₗ Space) (⇑(𝓕⁻ φ)) ξ • (gauss ξ * u ξ) ∂volume = ∫ (x : Space), (𝓕⁻ φ) x • VectorFourier.fourierIntegral 𝐞 volume (innerₗ Space).flip (fun x => gauss x * u x) x ∂volume
        rwa [flip_innerₗ] at this
      rw [← SchwartzMap.fourier_coe, fourier_fourierInv_eq] at e
      --> e : ∫ (x : Space), φ x • (gauss x * u x) = ∫ (x : Space), (𝓕⁻ φ) x • 𝓕 (fun x => gauss x * u x) x
      simp only [four, smul_zero, integral_zero] at e
      --> e : ∫ (x : Space), φ x • (gauss x * u x) = 0
      exact e
  --> this : ∀ᵐ (x : Space), gauss x * u x = 0
  filter_upwards [this] with x hx
  --> x : Space;  hx : gauss x * u x = 0
  simpa [gauss] using hx

lemma parseval_complex {f g : Fn} (hf : Dec f) (hg : Dec g) :
    HasSum (fun i : ℕ × ℕ => conj (mo f i.1 i.2) * mo g i.1 i.2 / (Z0 * wt i.1 i.2 : ℝ))
      (∫ x, conj (f x) * g x) := by
  let n : ℕ × ℕ → ℂ := fun i => ((√(Z0 * wt i.1 i.2))⁻¹ : ℝ)
  have pos : ∀ i : ℕ × ℕ, 0 < Z0 * wt i.1 i.2 := fun i => mul_pos Z0_pos (wt_pos _ _)
  have hn : ∀ i, n i * n i = ((Z0 * wt i.1 i.2 : ℝ) : ℂ)⁻¹ := fun i => by
    --> i : ℕ × ℕ  ⊢ n i * n i = (↑(Z0 * wt i.1 i.2))⁻¹
    rw [← Complex.ofReal_mul, ← mul_inv, Real.mul_self_sqrt (pos i).le, Complex.ofReal_inv]
  have cn : ∀ i, conj (n i) = n i := fun i => Complex.conj_ofReal _
  let e : ℕ × ℕ → Lp ℂ 2 (volume : Measure Space) := fun i => n i • (good_he i.1 i.2).dec.memLp.toLp
  have inn : ∀ {f : Fn} (hf : Dec f) (u : Lp ℂ 2 (volume : Measure Space)),
      inner ℂ hf.memLp.toLp u = ∫ x, conj (f x) * u x := fun hf u =>
    integral_congr_ae (hf.memLp.coeFn_toLp.mono fun x hx => by simp [hx, mul_comm])
  have same : ∀ {g : Fn} (hg : Dec g) (f : Fn), ∫ x, f x * (hg.memLp.toLp g) x = ∫ x, f x * g x :=
    fun hg f => integral_congr_ae (hg.memLp.coeFn_toLp.mono fun x hx => by simp only [hx])
  have ie : ∀ i u, inner ℂ (e i) u = n i * mo u i.1 i.2 := fun i u => by
    --> i : ℕ × ℕ;  u : ↥(Lp ℂ 2 volume)  ⊢ inner ℂ (e i) u = n i * mo (↑↑u) i.1 i.2
    simp only [e, inner_smul_left, cn, inn (good_he _ _).dec, conj_he, mo]
  have ie' : ∀ i {g : Fn} (hg : Dec g), inner ℂ (e i) hg.memLp.toLp = n i * mo g i.1 i.2 :=
    fun i g hg => by rw [ie, mo, same hg, mo]
  have on : Orthonormal ℂ e := orthonormal_iff_ite.2 fun i j => by
    --> i j : ℕ × ℕ  ⊢ inner ℂ (e i) (e j) = if i = j then 1 else 0
    rw [inner_smul_right, ie' i (good_he _ _).dec, mo_he]
    --> ⊢ n j * (n i * if j.1 = i.1 ∧ j.2 = i.2 then ↑(Z0 * wt i.1 i.2) else 0) = if i = j then 1 else 0
    by_cases h : i = j
    --> h : i = j
    · subst h
      --> ⊢ n i * (n i * if i.1 = i.1 ∧ i.2 = i.2 then ↑(Z0 * wt i.1 i.2) else 0) = if i = i then 1 else 0
      rw [← mul_assoc, hn, if_pos ⟨rfl, rfl⟩, if_pos rfl]
      --> ⊢ (↑(Z0 * wt i.1 i.2))⁻¹ * ↑(Z0 * wt i.1 i.2) = 1
      exact inv_mul_cancel₀ (Complex.ofReal_ne_zero.2 (pos i).ne')
    --> h : ¬i = j
    · rw [if_neg h, if_neg fun k => h (Prod.ext k.1 k.2).symm]; /-> ⊢ n j * (n i * 0) = 0 -/ simp
  have bot : (Submodule.span ℂ (Set.range e))ᗮ = ⊥ := (Submodule.eq_bot_iff _).2 fun u hu =>
    Lp.eq_zero_iff_ae_eq_zero.2 <| complete (Lp.memLp u) fun p q => by
      --> u : ↥(Lp ℂ 2 volume);  hu : u ∈ (Submodule.span ℂ (Set.range e))ᗮ;  p q : ℕ  ⊢ mo (↑↑u) p q = 0
      have := hu (e (p, q)) (Submodule.subset_span ⟨_, rfl⟩)
      --> this : inner ℂ (e (p, q)) u = 0
      rw [ie] at this
      --> this : n (p, q) * mo ↑↑u (p, q).1 (p, q).2 = 0
      exact (mul_eq_zero.1 this).resolve_left
        (Complex.ofReal_ne_zero.2 (inv_ne_zero (Real.sqrt_pos.2 (pos _)).ne'))
  have key := (HilbertBasis.mkOfOrthogonalEqBot on bot).hasSum_inner_mul_inner hf.memLp.toLp hg.memLp.toLp
  --> key : HasSum (fun i => inner ℂ (MemLp.toLp f ⋯) ((HilbertBasis.mkOfOrthogonalEqBot on bot) i) * inner ℂ ((HilbertBasis.mkOfOrthogonalEqBot on bot) i) (MemLp.toLp g ⋯)) (inner ℂ (MemLp.toLp f ⋯) (MemLp.toLp g ⋯))
  rw [HilbertBasis.coe_mkOfOrthogonalEqBot, inn hf, same hg] at key
  --> key : HasSum (fun i => inner ℂ (MemLp.toLp f ⋯) (e i) * inner ℂ (e i) (MemLp.toLp g ⋯)) (∫ (x : Space), (starRingEnd ℂ) (f x) * g x)
  refine key.congr_fun fun i => ?_
  --> i : ℕ × ℕ  ⊢ … = inner ℂ (MemLp.toLp f ⋯) (e i) * inner ℂ (e i) (MemLp.toLp g ⋯)
  rw [← inner_conj_symm _ (e i), ie' i hf, ie' i hg, map_mul, cn, div_eq_mul_inv, ← hn]
  --> ⊢ … * (n i * n i) = n i * (starRingEnd ℂ) (mo f i.1 i.2) * (n i * mo g i.1 i.2)
  ring

/-- The real (`true`) or imaginary (`false`) parts of the coefficients. -/
def co (s : Bool) (f : Fn) : Sq := fun p q => (if s then (mo f p q).re else (mo f p q).im) / (Z0 * wt p q)
def sg (s : Bool) : ℝ := if s then 1 else -1
def dot (f g : Fn) : ℝ := ∫ x, (conj (f x) * g x).re

lemma Dec.int_dot {f g : Fn} (hf : Dec f) (hg : Dec g) : Integrable fun x => (conj (f x) * g x).re :=
  (hf.bar.mul hg).int.re

lemma parseval_real {f g : Fn} (hf : Dec f) (hg : Dec g) :
    HasSum (fun i : ℕ × ℕ => wt i.1 i.2 * (co true f i.1 i.2 * co true g i.1 i.2) +
      wt i.1 i.2 * (co false f i.1 i.2 * co false g i.1 i.2)) (dot f g / Z0) := by
  have h := (Complex.hasSum_re (parseval_complex hf hg)).div_const Z0
  --> h : HasSum (fun i => ((starRingEnd ℂ) (mo f i.1 i.2) * mo g i.1 i.2 / ↑(Z0 * wt i.1 i.2)).re / Z0) ((∫ (x : Space), (starRingEnd ℂ) (f x) * g x).re / Z0)
  rw [show dot f g = (∫ x, conj (f x) * g x).re from integral_re (hf.bar.mul hg).int]
  --> ⊢ HasSum … ((∫ (x : Space), (starRingEnd ℂ) (f x) * g x).re / Z0)
  refine h.congr_fun fun i => ?_
  --> i : ℕ × ℕ  ⊢ … = ((starRingEnd ℂ) (mo f i.1 i.2) * mo g i.1 i.2 / ↑(Z0 * wt i.1 i.2)).re / Z0
  have := Z0_pos
  --> this : 0 < Z0
  have := wt_pos i.1 i.2
  --> this : 0 < wt i.1 i.2
  rw [Complex.div_ofReal_re]
  --> ⊢ … = ((starRingEnd ℂ) (mo f i.1 i.2) * mo g i.1 i.2).re / (Z0 * wt i.1 i.2) / Z0
  simp [co]; /-> ⊢ wt i.1 i.2 * ((mo f i.1 i.2).re / (Z0 * wt i.1 i.2) * ((mo g i.1 i.2).re / (Z0 * wt i.1 i.2))) + wt i.1 i.2 * ((mo f i.1 i.2).im / (Z0 * wt i.1 i.2) * ((mo g i.1 i.2).im / (Z0 * wt i.1 i.2))) = ((mo f i.1 i.2).re * (mo g i.1 i.2).re + (mo f i.1 i.2).im * (mo g i.1 i.2).im) / (Z0 * wt i.1 i.2) / Z0 -/ field_simp

lemma Dec.summable {f g : Fn} (hf : Dec f) (hg : Dec g) (s : Bool) :
    Summable fun i : ℕ × ℕ => wt i.1 i.2 * (co s f i.1 i.2 * co s g i.1 i.2) := by
  refine ((parseval_real hf hf).add (parseval_real hg hg)).summable.of_norm_bounded fun ⟨p, q⟩ => ?_
  --> x✝ : ℕ × ℕ;  p q : ℕ  ⊢ (long)
  simp only [← mul_add]
  --> ⊢ ‖wt p q * (co s f p q * co s g p q)‖ ≤ wt p q * (co true f p q * co true f p q + co false f p q * co false f p q + (co true g p q * co true g p q + co false g p q * co false g p q))
  rw [norm_mul, Real.norm_of_nonneg (wt_pos p q).le]
  --> ⊢ wt p q * ‖co s f p q * co s g p q‖ ≤ …
  have h1 := sq_nonneg (co s f p q + co s g p q)
  --> h1 : 0 ≤ (co s f p q + co s g p q) ^ 2
  have h2 := sq_nonneg (co s f p q - co s g p q)
  --> h2 : 0 ≤ (co s f p q - co s g p q) ^ 2
  have h3 : 0 ≤ co s f p q ^ 2 + co s g p q ^ 2 := by positivity
  have h4 : 0 ≤ co (!s) f p q ^ 2 + co (!s) g p q ^ 2 := by positivity
  refine mul_le_mul_of_nonneg_left (abs_le.2 ⟨?_, ?_⟩) (wt_pos p q).le <;> cases s <;>
    simp only [Bool.not_true, Bool.not_false] at h4 <;> linarith

lemma parseval {f g : Fn} (hf : Dec f) (hg : Dec g) :
    dot f g = Z0 * (ip (co true f) (co true g) + ip (co false f) (co false g)) := by
  rw [ip, ip, ← (hf.summable hg true).tsum_add (hf.summable hg false), (parseval_real hf hg).tsum_eq,
    mul_div_cancel₀ _ Z0_pos.ne']

lemma co_bar (s : Bool) (f : Fn) : co s (fun x => conj (f x)) = sg s • tr (co s f) := by
  ext p q; /-> p q : ℕ  ⊢ co s (fun x => (starRingEnd ℂ) (f x)) p q = (sg s • tr (co s f)) p q -/ cases s <;> simp [co, sg, tr, mo_bar, wt_comm p q, neg_div]
lemma co_zz (s : Bool) {f : Fn} (h : Dec f) : co s (fun x => zz x * f x) = opZ (co s f) := by
  ext p q
  --> p q : ℕ  ⊢ co s (fun x => zz x * f x) p q = opZ (co s f) p q
  have := Z0_pos.ne'
  --> this : Z0 ≠ 0
  have := fun p q => (wt_pos p q).ne'
  --> this : ∀ (p q : ℕ), wt p q ≠ 0
  rcases p with _ | p <;> cases s <;> simp [co, opZ, up, dn, tr, mo_zz h, wt_succ, wt_succ'] <;>
    field_simp <;> ring
lemma co_dd (s : Bool) {f : Fn} (h : Good f) : co s (dd f) = opD (co s f) := by
  ext p q
  --> p q : ℕ  ⊢ co s (dd f) p q = opD (co s f) p q
  have := Z0_pos.ne'
  --> this : Z0 ≠ 0
  have := fun p q => (wt_pos p q).ne'
  --> this : ∀ (p q : ℕ), wt p q ≠ 0
  rcases q with _ | q <;> cases s <;> simp [co, opD, up, dn, tr, mo_dd h, wt_succ, wt_succ'] <;>
    field_simp <;> ring

lemma opZ_smul (t : ℝ) (c : Sq) : opZ (t • c) = t • opZ c := by
  ext p q; /-> p q : ℕ  ⊢ opZ (t • c) p q = (t • opZ c) p q -/ rcases p with _ | p <;> simp [opZ, up, dn, tr] <;> ring
lemma opD_smul (t : ℝ) (c : Sq) : opD (t • c) = t • opD c := by
  ext p q; /-> p q : ℕ  ⊢ opD (t • c) p q = (t • opD c) p q -/ rcases q with _ | q <;> simp [opD, up, dn, tr] <;> ring

/-- The density of `H - b`. -/
def dens (b : ℝ) (f : Fn) (x : Space) : ℝ :=
  (normSq (pd (ax 0) f x) + normSq (pd (ax 1) f x)) / 2 + (normSq (zz x) / 2 - b) * normSq (f x) +
    linear * (zb x * f x * f x).re + quadratic / 2 * (zz x * f x * (zz x * f x)).re

/-- `u` is integrable, with integral `a`. -/
def Has (u : Space → ℝ) (a : ℝ) : Prop := Integrable u ∧ ∫ x, u x = a
lemma Has.add {u v : Space → ℝ} {a b : ℝ} (h : Has u a) (h' : Has v b) :
    Has (fun x => u x + v x) (a + b) := ⟨h.1.add h'.1, by rw [integral_add h.1 h'.1, h.2, h'.2]⟩
lemma Dec.has {f g : Fn} (hf : Dec f) (hg : Dec g) (t : ℝ) :
    Has (fun x => t * (conj (f x) * g x).re)
      (t * (Z0 * (ip (co true f) (co true g) + ip (co false f) (co false g)))) :=
  ⟨(hf.int_dot hg).const_mul t, by rw [integral_const_mul, ← parseval hf hg, dot]⟩

/-- The energy in terms of the coefficients. -/
lemma energy (b : ℝ) {f : Fn} (h : Good f) : Has (dens b f)
    (Z0 * ∑ s, (Qf linear quadratic (sg s) (co s f) - b * ip (co s f) (co s f))) := by
  have z := h.dec.lin zz
  --> z : Dec fun x => zz x * f x
  convert (((((h.dd.has h.dd (1 / 4)).add (h.bar.dd.has h.bar.dd (1 / 4))).add (z.has z (1 / 2))).add
    ((h.dec.bar.lin zz).has h.dec linear)).add (z.bar.has z (quadratic / 2))).add
    (h.dec.has h.dec (-b)) using 1
  · ext x
    --> x : Space  ⊢ (long)
    simp [dens, dd, pd_bar h.diff, ← conj_zz, Complex.normSq_apply]
    ring
  · simp only [co_dd _ h, co_dd _ h.bar, co_zz _ h.dec.bar, co_bar, co_zz _ h.dec, opZ_smul, opD_smul,
      ip_smul, smul_ip, Qf]
    simp [sg]
    ring

lemma lower_fun {b : ℝ} (h : ∀ s c, Fs c → 0 ≤ ip c (opH linear quadratic (sg s) b c)) {f : Fn}
    (hf : Good f) : 0 ≤ ∫ x, dens b f x := by
  rw [(energy b hf).2]
  --> ⊢ 0 ≤ Z0 * ∑ s, (Qf linear quadratic (sg s) (co s f) - b * ip (co s f) (co s f))
  refine mul_nonneg Z0_pos.le (sum_nonneg fun s _ => ?_)
  --> s : Bool;  x✝ : s ∈ univ  ⊢ 0 ≤ Qf linear quadratic (sg s) (co s f) - b * ip (co s f) (co s f)
  have l : ∀ {g : Fn}, Dec g → L2 (co s g) := fun hg => hg.summable hg s
  have m : ∀ {c}, L2 (sg s • c) → L2 c := by cases s <;> simp [L2, sg]
  have h1 := l (hf.dec.lin zz)
  --> h1 : L2 (co s fun x => zz x * f x)
  have h2 := l (hf.dec.bar.lin zz)
  --> h2 : L2 (co s fun x => zz x * (starRingEnd ℂ) (f x))
  have h3 := l hf.dd
  --> h3 : L2 (co s (dd f))
  have h4 := l hf.bar.dd
  --> h4 : L2 (co s (dd fun x => (starRingEnd ℂ) (f x)))
  simp only [co_dd _ hf, co_dd _ hf.bar, co_zz _ hf.dec.bar, co_bar, co_zz _ hf.dec, opZ_smul,
    opD_smul] at h1 h2 h3 h4
  --> h1 : L2 (opZ (co s f));  h2 : L2 (sg s • opZ (tr (co s f)));  h3 : L2 (opD (co s f))
  --> h4 : L2 (sg s • opD (tr (co s f)))
  exact Qf_lower (h s) (l hf.dec) h1 (m h2) h3 (m h4)

/-! ### The statement in `Problem.lean` -/

lemma claim_eq (b : ℝ) {f : Fn} (hf : Good f) (ψ : Fin 2 → Space → ℝ)
    (h0 : ψ 0 = fun x => (f x).re) (h1 : ψ 1 = fun x => (f x).im) :
    ∫ x, ∑ s, (gradSq (ψ s) x / 2 + ∑ t, ψ s x * potential x s t * ψ t x) =
      (∫ x, dens b f x) + b * ∫ x, ∑ s, ψ s x ^ 2 := by
  have i : Integrable fun x => ∑ s, ψ s x ^ 2 := by
    simpa [h0, h1, sq] using hf.dec.int_dot hf.dec
  rw [← integral_const_mul, ← integral_add (energy b hf).1 (i.const_mul b)]
  --> ⊢ … = ∫ (a : Space), dens b f a + b * ∑ s, ψ s a ^ 2
  congr 1; ext x
  --> x : Space
  --> ⊢ ∑ s, (gradSq (ψ s) x / 2 + ∑ t, ψ s x * potential x s t * ψ t x) = dens b f x + b * ∑ s, ψ s x ^ 2
  have d0 : ∀ v, fderiv ℝ (fun x => (f x).re) x v = (pd v f x).re := fun v =>
    congr($((Complex.reCLM.hasFDerivAt.comp x (hf.diff x).hasFDerivAt).fderiv) v)
  have d1 : ∀ v, fderiv ℝ (fun x => (f x).im) x v = (pd v f x).im := fun v =>
    congr($((Complex.imCLM.hasFDerivAt.comp x (hf.diff x).hasFDerivAt).fderiv) v)
  simp [gradSq, potential, h0, h1, d0, d1, dens, ax, norm_sq_eq, zz_eq, zb_eq, Complex.normSq_apply]
  ring

lemma claim_iff (b : ℝ) : Claim b ↔
    ∀ f : Fn, ContDiff ℝ (⊤ : ℕ∞) f → HasCompactSupport f → 0 ≤ ∫ x, dens b f x := by
  constructor
  --> ⊢ Claim b → ∀ (f : Fn), ContDiff ℝ (↑⊤) f → HasCompactSupport f → 0 ≤ ∫ (x : Space), dens b f x
  · intro h f hf hs
    --> h : Claim b;  f : Fn;  hf : ContDiff ℝ (↑⊤) f;  hs : HasCompactSupport f
    have := h ![fun x => (f x).re, fun x => (f x).im]
      (Fin.forall_fin_two.2 ⟨Complex.reCLM.contDiff.comp hf, Complex.imCLM.contDiff.comp hf⟩)
      (by
        --> ⊢ ∀ (s : Fin 2), HasCompactSupport (![fun x => (f x).re, fun x => (f x).im] s)
        simp only [Fin.forall_fin_two, Matrix.cons_val_zero, Matrix.cons_val_one]
        --> ⊢ (HasCompactSupport fun x => (f x).re) ∧ HasCompactSupport fun x => (f x).im
        constructor <;> exact hs.mono fun x hx e => hx (by simp [e]))
    --> this : b * ∫ (x : Space), ∑ s, ![fun x => (f x).re, fun x => (f x).im] s x ^ 2 ≤ ∫ (x : Space), ∑ s, (gradSq (![fun x => (f x).re, fun x => (f x).im] s) x / 2 + ∑ t, ![fun x => (f x).re, fun x => (f x).im] s x * potential x s t * ![fun x => (f x).re, fun x => (f x).im] t x)
    rw [claim_eq b (.of_compact hf hs) _ rfl rfl] at this
    --> this : … ≤ (∫ (x : Space), dens b f x) + b * ∫ (x : Space), ∑ s, … ^ 2
    linarith
  --> ⊢ (∀ (f : Fn), ContDiff ℝ (↑⊤) f → HasCompactSupport f → 0 ≤ ∫ (x : Space), dens b f x) → Claim b
  · intro h ψ hψ hs
    --> h : ∀ (f : Fn), ContDiff ℝ (↑⊤) f → HasCompactSupport f → 0 ≤ ∫ (x : Space), dens b f x
    --> ψ : Fin 2 → Space → ℝ;  hψ : ∀ (s : Fin 2), ContDiff ℝ (↑⊤) (ψ s)
    --> hs : ∀ (s : Fin 2), HasCompactSupport (ψ s)
    --> ⊢ b * ∫ (x : Space), ∑ s, ψ s x ^ 2 ≤ ∫ (x : Space), ∑ s, (gradSq (ψ s) x / 2 + ∑ t, ψ s x * potential x s t * ψ t x)
    have hf : ContDiff ℝ (⊤ : ℕ∞) fun x => (ψ 0 x : ℂ) + I * ψ 1 x :=
      (Complex.ofRealCLM.contDiff.comp (hψ 0)).add
        (contDiff_const.mul (Complex.ofRealCLM.contDiff.comp (hψ 1)))
    have hc : HasCompactSupport fun x => (ψ 0 x : ℂ) + I * ψ 1 x :=
      HasCompactSupport.intro ((hs 0).isCompact.union (hs 1).isCompact) fun x hx => by
        --> x : Space;  hx : x ∉ tsupport (ψ 0) ∪ tsupport (ψ 1)  ⊢ ↑(ψ 0 x) + I * ↑(ψ 1 x) = 0
        rw [Set.mem_union, not_or] at hx
        --> hx : x ∉ tsupport (ψ 0) ∧ x ∉ tsupport (ψ 1)
        simp [image_eq_zero_of_notMem_tsupport hx.1, image_eq_zero_of_notMem_tsupport hx.2]
    rw [claim_eq b (.of_compact hf hc) ψ (by simp) (by simp)]
    --> ⊢ b * ∫ (x : Space), ∑ s, ψ s x ^ 2 ≤ (∫ (x : Space), dens b (fun x => ↑(ψ 0 x) + I * ↑(ψ 1 x)) x) + b * ∫ (x : Space), ∑ s, ψ s x ^ 2
    linarith [h _ hf hc]

theorem claim_of_lower {b : ℝ} (hk : 0 ≤ linear) (hg : 0 ≤ quadratic)
    (h0 : Lower linear quadratic 0 b) (h1 : Lower linear quadratic 1 b) : Claim b := by
  refine (claim_iff b).2 fun f hf hs => lower_fun (fun s c hc => ?_) (.of_compact hf hs)
  --> f : Fn;  hf : ContDiff ℝ (↑⊤) f;  hs : HasCompactSupport f;  s : Bool;  c : Sq;  hc : Fs c
  --> ⊢ 0 ≤ ip c (opH linear quadratic (sg s) b c)
  cases s
  --> ⊢ 0 ≤ ip c (opH linear quadratic (sg false) b c)
  · exact lower_all h0 h1 hc
  --> ⊢ 0 ≤ ip c (opH linear quadratic (sg true) b c)
  · obtain ⟨a, ha, h⟩ := ip_abs_le hk hg b hc
    --> a : Sq;  ha : Fs a;  h : ip a (opH linear quadratic (-1) b a) ≤ ip c (opH linear quadratic 1 b c)
    exact (lower_all h0 h1 ha).trans h

/-- A family of integrable functions, whose integral is continuous. -/
def Fam (F : ℝ → Space → ℝ) : Prop := (∀ t, Integrable (F t)) ∧ Continuous fun t => ∫ x, F t x
lemma Fam.add {F G : ℝ → Space → ℝ} (h : Fam F) (h' : Fam G) : Fam fun t x => F t x + G t x :=
  ⟨fun t => (h.1 t).add (h'.1 t), (h.2.add h'.2).congr fun t => (integral_add (h.1 t) (h'.1 t)).symm⟩
lemma Fam.cut {u A : Space → ℝ} (hu : Continuous u) (hs : HasCompactSupport u) (hA : Integrable A)
    (n : ℕ) : Fam fun t x => t ^ n * (u (t • x) * A x) := by
  obtain ⟨C, hC⟩ := hu.bounded_above_of_compact_support hs
  --> C : ℝ;  hC : ∀ (x : Space), ‖u x‖ ≤ C
  have i : ∀ t : ℝ, Integrable fun x => u (t • x) * A x := fun t =>
    hA.bdd_mul (Continuous.aestronglyMeasurable (by fun_prop)) (Eventually.of_forall fun x => hC _)
  refine ⟨fun t => (i t).const_mul _, ?_⟩
  --> ⊢ Continuous fun t => ∫ (x : Space), (fun t x => t ^ n * (u (t • x) * A x)) t x
  simp only [integral_const_mul]
  --> ⊢ Continuous fun t => t ^ n * ∫ (a : Space), u (t • a) * A a
  exact (continuous_pow n).mul (continuous_of_dominated (fun t => (i t).1)
    (fun t => Eventually.of_forall fun x => by rw [norm_mul]; gcongr; exact hC _) (hA.norm.const_mul C)
    (Eventually.of_forall fun x => by fun_prop))

/-- A cutoff extends the claim to functions that only decay. -/
lemma claim_good {b : ℝ} (h : Claim b) {f : Fn} (hf : Good f) : 0 ≤ ∫ x, dens b f x := by
  obtain ⟨u, us, uc, u0⟩ : ∃ u : Space → ℝ, ContDiff ℝ (⊤ : ℕ∞) u ∧ HasCompactSupport u ∧ u 0 = 1 :=
    let u : ContDiffBump (0 : Space) := ⟨1, 2, one_pos, one_lt_two⟩
    ⟨u, u.contDiff, u.hasCompactSupport, u.one_of_mem_closedBall (Metric.mem_closedBall_self zero_le_one)⟩
  have sm : ∀ t : ℝ, ContDiff ℝ (⊤ : ℕ∞) fun x : Space => (u (t • x) : ℂ) := fun t =>
    Complex.ofRealCLM.contDiff.comp (us.comp (contDiff_const_smul t))
  have der : ∀ (t : ℝ) v x, pd v (fun x => (u (t • x) : ℂ)) x = (t * fderiv ℝ u (t • x) v : ℝ) := by
    intro t v x
    --> t : ℝ;  v x : Space
    have d : HasFDerivAt (fun x : Space => (u (t • x) : ℂ)) _ x := Complex.ofRealCLM.hasFDerivAt.comp x
      ((us.differentiable (by simp) (t • x)).hasFDerivAt.comp x ((hasFDerivAt_id x).const_smul t))
    --> d : HasFDerivAt (fun x => ↑(u (t • x))) (Complex.ofRealCLM ∘SL fderiv ℝ u (t • x) ∘SL (t • ContinuousLinearMap.id ℝ Space)) x
    simp [pd, d.fderiv]
  have dc : ∀ v, Continuous fun x => fderiv ℝ u x v := fun v =>
    (us.continuous_fderiv (by simp)).clm_apply continuous_const
  have one := fun v => (Fam.cut (us.continuous.mul (dc v)) uc.mul_right (hf.dec.int_dot (hf.der v)) 1).add
    (Fam.cut ((dc v).mul (dc v)) (uc.fderiv_apply ℝ v).mul_right ((hf.dec.int_dot hf.dec).div_const 2) 2)
  --> one : ∀ (v : Space), Fam fun t x => t ^ 1 * ((u * fun x => (fderiv ℝ u x) v) (t • x) * ((starRingEnd ℂ) (f x) * pd v f x).re) + t ^ 2 * (((fun x => (fderiv ℝ u x) v) * fun x => (fderiv ℝ u x) v) (t • x) * (((starRingEnd ℂ) (f x) * f x).re / 2))
  have fam : Fam fun t => dens b fun x => (u (t • x) : ℂ) * f x := by
    convert ((one (ax 0)).add (one (ax 1))).add
      (Fam.cut (us.continuous.mul us.continuous) uc.mul_right (energy b hf).1 0) using 1
    ext t x
    --> t : ℝ;  x : Space  ⊢ (long)
    simp [dens, pd_mul ((sm t).differentiable (by simp)) hf.diff, der, Complex.normSq_apply]
    ring
  have := ge_of_tendsto ((fam.2.tendsto 0).mono_left (nhdsWithin_le_nhds (s := {0}ᶜ)))
    (eventually_nhdsWithin_of_forall fun t ht =>
      (claim_iff b).1 h _ ((sm t).mul hf.smooth)
        ((uc.comp_smul (show t ≠ 0 from ht)).comp_left Complex.ofReal_zero).mul_right)
  --> this : 0 ≤ ∫ (x : Space), (fun t => dens b fun x => ↑(u (t • x)) * f x) 0 x
  simpa [u0] using this

lemma synthesis (c : Sq) (S : Finset (ℕ × ℕ)) :
    ∃ f, Good f ∧ ∀ p q, mo f p q = if (p, q) ∈ S then I * c p q * (Z0 * wt p q : ℝ) else 0 := by
  induction S using Finset.induction with
  --> ⊢ ∃ f, Good f ∧ ∀ (p q : ℕ), mo f p q = if (p, q) ∈ ∅ then I * ↑(c p q) * ↑(Z0 * wt p q) else 0
  | empty => exact ⟨_, good_gauss.const_mul 0, by simp [mo]⟩
  | insert i S hi ih =>
    --> i : ℕ × ℕ;  hi : i ∉ S
    --> ih : ∃ f, Good f ∧ ∀ (p q : ℕ), mo f p q = if (p, q) ∈ S then I * ↑(c p q) * ↑(Z0 * wt p q) else 0
    --> ⊢ ∃ f, Good f ∧ ∀ (p q : ℕ), mo f p q = if (p, q) ∈ insert i S then I * ↑(c p q) * ↑(Z0 * wt p q) else 0
    obtain ⟨f, hf, h⟩ := ih
    --> f : Fn;  hf : Good f
    --> h : ∀ (p q : ℕ), mo f p q = if (p, q) ∈ S then I * ↑(c p q) * ↑(Z0 * wt p q) else 0
    refine ⟨_, hf.add ((good_he i.1 i.2).const_mul (I * c i.1 i.2)), fun p q => ?_⟩
    --> p q : ℕ  ⊢ mo (fun x => f x + I * ↑(c i.1 i.2) * he i.1 i.2 x) p q = …
    refine (integral_comb (hf.dec.int_he q p) ((good_he i.1 i.2).dec.int_he q p) 1 (I * c i.1 i.2)
      fun x => by ring).trans ?_
    --> ⊢ (1 * ∫ (x : Space), he q p x * f x) + I * ↑(c i.1 i.2) * ∫ (x : Space), he q p x * he i.1 i.2 x = …
    rw [← mo, ← mo, h, mo_he]
    --> ⊢ ((1 * if (p, q) ∈ S then I * ↑(c p q) * ↑(Z0 * wt p q) else 0) + I * ↑(c i.1 i.2) * if i.1 = p ∧ i.2 = q then ↑(Z0 * wt p q) else 0) = …
    by_cases e : (p, q) = i
    --> e : (p, q) = i
    · subst e; /-> hi : (p, q) ∉ S  ⊢ (… + I * ↑(c (p, q).1 (p, q).2) * if (p, q).1 = p ∧ (p, q).2 = q then ↑(Z0 * wt p q) else 0) = if (p, q) ∈ insert (p, q) S then I * ↑(c p q) * ↑(Z0 * wt p q) else 0 -/ simp [hi]
    --> e : ¬(p, q) = i
    · rw [if_neg (c := _ ∧ _) fun k => e (Prod.ext k.1 k.2).symm]; /-> ⊢ … + I * ↑(c i.1 i.2) * 0 = … -/ simp [e]

theorem not_claim {b : ℝ} {c : Sq} (hc : Fs c) (h : ip c (opH linear quadratic (-1) b c) < 0) :
    ¬Claim b := by
  intro claim
  --> claim : Claim b  ⊢ False
  have ⟨M, hM⟩ := hc
  --> M : ℕ;  hM : Box M c
  obtain ⟨f, hf, e⟩ := synthesis c (range M ×ˢ range M)
  --> f : Fn;  hf : Good f
  --> e : ∀ (p q : ℕ), mo f p q = if (p, q) ∈ range M ×ˢ range M then I * ↑(c p q) * ↑(Z0 * wt p q) else 0
  have m : ∀ p q, mo f p q = I * c p q * (Z0 * wt p q : ℝ) := fun p q => by
    --> p q : ℕ  ⊢ mo f p q = I * ↑(c p q) * ↑(Z0 * wt p q)
    rw [e]
    --> ⊢ (if (p, q) ∈ range M ×ˢ range M then I * ↑(c p q) * ↑(Z0 * wt p q) else 0) = I * ↑(c p q) * ↑(Z0 * wt p q)
    split_ifs with k
    --> k : (p, q) ∈ range M ×ˢ range M  ⊢ I * ↑(c p q) * ↑(Z0 * wt p q) = I * ↑(c p q) * ↑(Z0 * wt p q)
    · rfl
    --> k : (p, q) ∉ range M ×ˢ range M  ⊢ 0 = I * ↑(c p q) * ↑(Z0 * wt p q)
    · simp only [Finset.mem_product, Finset.mem_range] at k
      --> k : ¬(p < M ∧ q < M)
      simp [hM p q (by omega)]
  have c1 : co true f = (0 : ℝ) • c := by ext p q; /-> p q : ℕ  ⊢ co true f p q = (0 • c) p q -/ simp [co, m]
  have c2 : co false f = c := by
    ext p q; /-> p q : ℕ  ⊢ co false f p q = c p q -/ simp [co, m, mul_div_cancel_right₀ _ (mul_pos Z0_pos (wt_pos p q)).ne']
  have := claim_good claim hf
  --> this : 0 ≤ ∫ (x : Space), dens b f x
  rw [(energy b hf).2, Fintype.sum_bool, c1, c2, Qf_eq _ _ _ _ hc, Qf_eq _ _ _ _ (hc.smul 0), smul_ip,
    zero_mul, zero_add] at this
  --> this : 0 ≤ Z0 * ip c (opH linear quadratic (sg false) b c)
  exact (mul_neg_of_pos_of_neg Z0_pos h).not_ge this

end JT
end

/-! ## The certificate for Barta's inequality -/

noncomputable section
namespace JT
open Numerics hiding sec

lemma short_eq (x big : ℝ) : short x big = x := add_sub_cancel_right x big
lemma den_pos : 0 < den := by norm_num [den]
lemma kn_eq : kn = den * linear := by norm_num [kn, den, linear]
lemma gn_eq : gn = den * (quadratic / 2) := by norm_num [gn, den, quadratic]
lemma linear_nonneg : 0 ≤ linear := by norm_num [linear]
lemma quadratic_nonneg : 0 ≤ quadratic := by norm_num [quadratic]
lemma lin_eq : lin = linear := by rw [lin, short_eq, kn_eq, mul_div_cancel_left₀ _ den_pos.ne']
lemma half_eq : half = quadratic / 2 := by
  rw [half, short_eq, gn_eq, mul_div_cancel_left₀ _ den_pos.ne']

/-- `1 / √(p!)`. -/
def sf : ℕ → ℝ
  | 0 => 1
  | p + 1 => sf p / root (p + 1)
lemma root_eq (p : ℕ) : root p = √(p : ℝ) := short_eq _ _
lemma root_sq (p : ℕ) : root p ^ 2 = p := by rw [root_eq, Real.sq_sqrt p.cast_nonneg]
lemma root_pos (p : ℕ) : 0 < root (p + 1) := by rw [root_eq]; /-> ⊢ 0 < √↑(p + 1) -/ positivity
lemma sf_pos : ∀ p, 0 < sf p
  | 0 => one_pos
  | p + 1 => div_pos (sf_pos p) (root_pos p)

lemma coupling_eq (p q : ℕ) :
    opW linear quadratic (fun p q => weight p q * (sf p * sf q)) p q = coupling p q * (sf p * sf q) := by
  have r0 : root 0 = 0 := by simp [root_eq]
  have ne := fun p => (root_pos p).ne'
  --> ne : ∀ (p : ℕ), root (p + 1) ≠ 0
  have e1 : (p : ℝ) + 1 = root (p + 1) ^ 2 := by simp [root_sq]
  have e2 : (p : ℝ) + 2 = root (p + 1 + 1) ^ 2 := by simp [root_sq]; /-> ⊢ ↑p + 2 = ↑p + 1 + 1 -/ ring
  have e3 : (q : ℝ) + 1 = root (q + 1) ^ 2 := by simp [root_sq]
  rw [opW_eq, coupling, lin_eq, half_eq, e1, e2, e3]
  have := ne p
  --> this : root (p + 1) ≠ 0  ⊢ (long)
  have := ne (p + 1)
  --> this : root (p + 1 + 1) ≠ 0  ⊢ (long)
  have := ne q
  --> this : root (q + 1) ≠ 0  ⊢ (long)
  generalize hU : (fun p q => weight p q * (sf p * sf q)) = U
  --> U : ℕ → ℕ → ℝ;  hU : (fun p q => weight p q * (sf p * sf q)) = U  ⊢ (long)
  have h1 : pad U (q + 2) (p + 1) = root p * weight q (p - 1) * (sf p * sf q) := by
    rcases p with _ | p
    --> e1 : ↑0 + 1 = root (0 + 1) ^ 2;  e2 : ↑0 + 2 = root (0 + 1 + 1) ^ 2;  this✝ : root (0 + 1) ≠ 0
    --> this : root (0 + 1 + 1) ≠ 0  ⊢ pad U (q + 2) (0 + 1) = root 0 * weight q (0 - 1) * (sf 0 * sf q)
    · simp [pad, r0]
    --> e1 : ↑(p + 1) + 1 = root (p + 1 + 1) ^ 2;  e2 : ↑(p + 1) + 2 = root (p + 1 + 1 + 1) ^ 2
    --> this : root (p + 1 + 1 + 1) ≠ 0
    --> ⊢ pad U (q + 2) (p + 1 + 1) = root (p + 1) * weight q (p + 1 - 1) * (sf (p + 1) * sf q)
    · have := ne p
      --> this : root (p + 1) ≠ 0
      simp [pad, ← hU, sf]; /-> ⊢ weight q p * (sf q * sf p) = root (p + 1) * weight q p * (sf p / root (p + 1) * sf q) -/ field_simp
  have h2 : pad U q (p + 2) = root q * root (q - 1) * weight (q - 2) p * (sf p * sf q) := by
    rcases q with _ | _ | q
    --> e3 : ↑0 + 1 = root (0 + 1) ^ 2;  this : root (0 + 1) ≠ 0
    --> h1 : pad U (0 + 2) (p + 1) = root p * weight 0 (p - 1) * (sf p * sf 0)
    --> ⊢ pad U 0 (p + 2) = root 0 * root (0 - 1) * weight (0 - 2) p * (sf p * sf 0)
    · simp [pad, r0]
    --> e3 : ↑(0 + 1) + 1 = root (0 + 1 + 1) ^ 2;  this : root (0 + 1 + 1) ≠ 0
    --> h1 : pad U (0 + 1 + 2) (p + 1) = root p * weight (0 + 1) (p - 1) * (sf p * sf (0 + 1))
    --> ⊢ pad U (0 + 1) (p + 2) = root (0 + 1) * root (0 + 1 - 1) * weight (0 + 1 - 2) p * (sf p * sf (0 + 1))
    · simp [pad, r0]
    --> e3 : ↑(q + 1 + 1) + 1 = root (q + 1 + 1 + 1) ^ 2;  this : root (q + 1 + 1 + 1) ≠ 0
    --> h1 : pad U (q + 1 + 1 + 2) (p + 1) = root p * weight (q + 1 + 1) (p - 1) * (sf p * sf (q + 1 + 1))
    --> ⊢ pad U (q + 1 + 1) (p + 2) = root (q + 1 + 1) * root (q + 1 + 1 - 1) * weight (q + 1 + 1 - 2) p * (sf p * sf (q + 1 + 1))
    · have := ne q
      --> this : root (q + 1) ≠ 0
      have := ne (q + 1)
      --> this : root (q + 1 + 1) ≠ 0
      simp [pad, ← hU, sf]; /-> ⊢ weight q p * (sf q * sf p) = root (q + 1 + 1) * root (q + 1) * weight q p * (sf p * (sf q / root (q + 1) / root (q + 1 + 1))) -/ field_simp
  have h3 : pad U (q + 1) (p + 3) = root q * weight (q - 1) (p + 1) * (sf (p + 1) * sf q) := by
    rcases q with _ | q
    --> e3 : ↑0 + 1 = root (0 + 1) ^ 2;  this : root (0 + 1) ≠ 0
    --> h1 : pad U (0 + 2) (p + 1) = root p * weight 0 (p - 1) * (sf p * sf 0)
    --> h2 : pad U 0 (p + 2) = root 0 * root (0 - 1) * weight (0 - 2) p * (sf p * sf 0)
    --> ⊢ pad U (0 + 1) (p + 3) = root 0 * weight (0 - 1) (p + 1) * (sf (p + 1) * sf 0)
    · simp [pad, r0]
    --> e3 : ↑(q + 1) + 1 = root (q + 1 + 1) ^ 2;  this : root (q + 1 + 1) ≠ 0
    --> h1 : pad U (q + 1 + 2) (p + 1) = root p * weight (q + 1) (p - 1) * (sf p * sf (q + 1))
    --> h2 : pad U (q + 1) (p + 2) = root (q + 1) * root (q + 1 - 1) * weight (q + 1 - 2) p * (sf p * sf (q + 1))
    --> ⊢ pad U (q + 1 + 1) (p + 3) = root (q + 1) * weight (q + 1 - 1) (p + 1) * (sf (p + 1) * sf (q + 1))
    · have := ne q
      --> this : root (q + 1) ≠ 0
      simp [pad, ← hU, sf]; /-> ⊢ weight q (p + 1) * (sf q * (sf p / root (p + 1))) = root (q + 1) * weight q (p + 1) * (sf p / root (p + 1) * (sf q / root (q + 1))) -/ field_simp
  rw [h1, h2, h3]
  simp [pad, ← hU, sf]
  field_simp

lemma coupling_le (h : Facts) (p q : ℕ) (hp : ¬(p = peakp (sec p q) ∧ q = peakq (sec p q))) :
    coupling p q ≤ (p + q + 1 - beta (sec p q)) * weight p q := by
  obtain ⟨near, ⟨room, ht, hs, far⟩, -⟩ := h
  --> near : ∀ p < reach, ∀ q < reach - p, p = peakp (Numerics.sec p q) ∧ q = peakq (Numerics.sec p q) ∨ coupling p q ≤ (↑(p + q + 1) - beta (Numerics.sec p q)) * weight p q
  --> room : bumps + 2 ≤ reach;  ht : 0 < tangent;  hs : 0 ≤ Numerics.slope
  --> far : ∀ v < 2, lin * tangent + half + beta v ≤ Numerics.slope * ↑(reach + 1)
  by_cases hN : p + q < reach
  --> hN : p + q < reach
  · exact_mod_cast (near p (by omega) q (by omega)).resolve_left hp
  --> hN : ¬p + q < reach
  have one : ∀ a b, p + q ≤ a + b + 2 → weight a b = 1 := fun a b h => if_neg (by omega)
  rw [coupling, one q (p - 1) (by omega), one (q + 1) p (by omega), one (q - 2) p (by omega),
    one (q - 1) (p + 1) (by omega), one q (p + 2) (by omega), one p q (by omega)]
  --> ⊢ lin * (root p * 1 + root (q + 1) * 1) + half * (root q * root (q - 1) * 1 + 2 * root (p + 1) * root q * 1 + root (p + 1) * root (p + 2) * 1) ≤ (↑p + ↑q + 1 - beta (sec p q)) * 1
  have s0 := root_sq p
  --> s0 : root p ^ 2 = ↑p
  have s1 := root_sq (p + 1)
  --> s1 : root (p + 1) ^ 2 = ↑(p + 1)
  have s2 := root_sq (p + 2)
  --> s2 : root (p + 2) ^ 2 = ↑(p + 2)
  have s3 := root_sq q
  --> s3 : root q ^ 2 = ↑q
  have s4 := root_sq (q + 1)
  --> s4 : root (q + 1) ^ 2 = ↑(q + 1)
  have s5 : root (q - 1) ^ 2 ≤ q := by rw [root_sq]; /-> ⊢ ↑(q - 1) ≤ ↑q -/ exact_mod_cast Nat.sub_le q 1
  push_cast at s1 s2 s4
  --> s1 : root (p + 1) ^ 2 = ↑p + 1;  s2 : root (p + 2) ^ 2 = ↑p + 2;  s4 : root (q + 1) ^ 2 = ↑q + 1
  have h1 : root p + root (q + 1) ≤ tangent + (p + q + 1) / (2 * tangent) := by
    rw [← sub_le_iff_le_add', le_div_iff₀ (by linarith)]
    --> ⊢ (root p + root (q + 1) - tangent) * (2 * tangent) ≤ ↑p + ↑q + 1
    linarith [sq_nonneg (root p - tangent), sq_nonneg (root (q + 1) - tangent)]
  have h2 : root q * root (q - 1) + 2 * root (p + 1) * root q + root (p + 1) * root (p + 2) ≤
      2 * (p + q + 1) + 1 := by
    linarith [sq_nonneg (root q - root (q - 1)), sq_nonneg (root (p + 1) - root q),
      sq_nonneg (root (p + 1) - root (p + 2))]
  have h3 := (far (sec p q) (Nat.mod_lt _ two_pos)).trans (mul_le_mul_of_nonneg_left
    (show ((reach + 1 : ℕ) : ℝ) ≤ p + q + 1 by exact_mod_cast (by omega)) hs)
  --> h3 : lin * tangent + half + beta (sec p q) ≤ Numerics.slope * (↑p + ↑q + 1)
  have h4 := mul_le_mul_of_nonneg_left h1 (lin_eq ▸ linear_nonneg : 0 ≤ lin)
  --> h4 : lin * (root p + root (q + 1)) ≤ lin * (tangent + (↑p + ↑q + 1) / (2 * tangent))
  have h5 := mul_le_mul_of_nonneg_left h2 (by linarith [half_eq, quadratic_nonneg] : 0 ≤ half)
  --> h5 : half * (root q * root (q - 1) + 2 * root (p + 1) * root q + root (p + 1) * root (p + 2)) ≤ half * (2 * (↑p + ↑q + 1) + 1)
  rw [Numerics.slope] at h3
  --> h3 : lin * tangent + half + beta (sec p q) ≤ (1 - 2 * half - lin / (2 * tangent)) * (↑p + ↑q + 1)
  linear_combination h3 + h4 + h5

/-- `H ≥ beta v` on the states that vanish at one site. -/
lemma gap (h : Facts) {v : ℕ} {c : Sq} (hc : Fs c) (hv : InSec v c) (hp : c (peakp v) (peakq v) = 0) :
    0 ≤ ip c (opH linear quadratic (-1) (beta v) c) := by
  have pos := fun p q => mul_pos (sf_pos p) (sf_pos q)
  --> pos : ∀ (p q : ℕ), 0 < sf p * sf q
  refine barta linear_nonneg quadratic_nonneg _ (U := fun p q => weight p q * (sf p * sf q))
    (fun p q => mul_pos (by unfold weight; split_ifs <;> positivity) (pos p q)) hc fun p q e => ?_
  --> p q : ℕ;  e : c p q ≠ 0
  --> ⊢ opW linear quadratic (fun p q => weight p q * (sf p * sf q)) p q ≤ (↑p + ↑q + 1 - beta v) * (weight p q * (sf p * sf q))
  obtain rfl : sec p q = v := not_not.1 (mt (hv p q) e)
  --> ⊢ … ≤ (↑p + ↑q + 1 - beta (sec p q)) * (weight p q * (sf p * sf q))
  rw [coupling_eq, ← mul_assoc _ (weight p q)]
  --> ⊢ coupling p q * (sf p * sf q) ≤ (↑p + ↑q + 1 - beta (sec p q)) * weight p q * (sf p * sf q)
  exact mul_le_mul_of_nonneg_right (coupling_le h p q fun k => e (by rwa [← k.1, ← k.2] at hp)) (pos p q).le

theorem barta_claim (h : Facts) {b : ℝ} (p0 : sec (peakp 0) (peakq 0) ≠ 0) (p1 : sec (peakp 1) (peakq 1) ≠ 1)
    (h0 : b ≤ beta 0) (h1 : b ≤ beta 1) : Claim b :=
  claim_of_lower linear_nonneg quadratic_nonneg
    (Lower.mono (fun _ hc hv => gap h hc hv (hv _ _ p0)) h0)
    (Lower.mono (fun _ hc hv => gap h hc hv (hv _ _ p1)) h1)

end JT
end

/-! ## The certificate for Temple's inequality -/

noncomputable section
namespace JT
open Numerics hiding sec
open Finset

attribute [local irreducible] part parts size tiles T longest heads grouping extra blur smear Eparts
  Epart small below above den kn gn

lemma fact_eq (p : ℕ) : fact p = p.factorial := by
  induction p with
  | zero => rw [fact]; simp
  | succ p ih => rw [fact]; simp [ih, Nat.factorial_succ]

lemma rise_eq (I i : ℕ) : ((T * I + i).factorial : ℝ) = fact (T * I) * rise I i := by
  induction i with
  --> ⊢ ↑(T * I + 0).factorial = fact (T * I) * rise I 0
  | zero => simp [rise, fact_eq]
  | succ i ih =>
    --> ih : ↑(T * I + i).factorial = fact (T * I) * rise I i
    --> ⊢ ↑(T * I + (i + 1)).factorial = fact (T * I) * rise I (i + 1)
    rw [← add_assoc, Nat.factorial_succ, Nat.cast_mul, ih, rise, rise, prod_range_succ]; /-> ⊢ ↑(T * I + i + 1) * (fact (T * I) * ∏ n ∈ range i, ↑(T * I + n + 1)) = fact (T * I) * ((∏ x ∈ range i, ↑(T * I + x + 1)) * ↑(T * I + i + 1)) -/ ring

lemma trial_box (v : ℕ) : Box (size v) (trial v) := fun p q h => by
  --> ⊢ trial v p q = 0
  rw [trial, count, if_neg (by omega), sum_range_zero]
lemma trial_sec (v : ℕ) : InSec v (trial v) := fun p q h => by
  --> ⊢ trial v p q = 0
  rw [trial, count, if_neg fun k => h k.2.2, sum_range_zero]

lemma sum_chunk (v last wd p q : ℕ) : ∑ a ∈ range (last + 1), chunk v last wd a p q = trial v p q := by
  unfold chunk trial
  --> ⊢ (∑ a ∈ range (last + 1), ∑ j ∈ range (count v p q), if last - j / wd = a then part v j p q else 0) = ∑ j ∈ range (count v p q), part v j p q
  rw [sum_comm]
  --> ⊢ (∑ y ∈ range (count v p q), ∑ x ∈ range (last + 1), if last - y / wd = x then part v y p q else 0) = …
  exact sum_congr rfl fun j _ => by rw [sum_ite_eq, if_pos (mem_range.2 (Nat.sub_lt_succ _ _))]
lemma sum_pad (v last wd p q : ℕ) :
    ∑ a ∈ range (last + 1), pad (chunk v last wd a) p q = pad (trial v) p q := by
  unfold pad; /-> ⊢ (∑ a ∈ range (last + 1), if 2 ≤ p ∧ 2 ≤ q then chunk v last wd a (p - 2) (q - 2) else 0) = if 2 ≤ p ∧ 2 ≤ q then trial v (p - 2) (q - 2) else 0 -/ split_ifs <;> simp [sum_chunk]

/-- The residual of trial state `v`. -/
def res (v : ℕ) : Sq := opH linear quadratic (-1) (Numerics.energy v) (trial v)

lemma res_box (v : ℕ) : Box (size v + 2) (res v) := fun p q h => by
  --> ⊢ res v p q = 0
  have z : ∀ a b, q ≤ a → p ≤ b → pad (trial v) a b = 0 := fun a b ha hb => by
    --> a b : ℕ;  ha : q ≤ a;  hb : p ≤ b  ⊢ pad (trial v) a b = 0
    simp [pad, trial_box v (a - 2) (b - 2) (by omega)]
  simp [res, opH, opW_eq, z, trial_box v p q (by omega)]

def leadAt (v last wd nl p q : ℕ) : ℝ :=
  let X := fun p q a => pad (chunk v last wd a) p q
  ∑ l ∈ range nl, ∑ a ∈ range (last + 1),
    ((if a = l then den * (p + q + 1 : ℕ) * X (p + 2) (q + 2) a
      - kn * (X (q + 2) (p + 1) a + (q + 1 : ℕ) * X (q + 3) (p + 2) a)
      - gn * (X q (p + 2) a + (2 * (p + 1) : ℕ) * X (q + 1) (p + 3) a +
        ((p + 1) * (p + 2) : ℕ) * X (q + 2) (p + 4) a) else 0) -
    if a ≤ l then X (p + 2) (q + 2) a * ∑ b ∈ range (Eparts v), if b / wd = l - a then Epart v b else 0 else 0)

def restAt (v last wd nl p q : ℕ) : ℝ := ∑ a ∈ range (last + 1), pad (chunk v last wd a) (p + 2) (q + 2) *
  ∑ b ∈ range (Eparts v), if nl ≤ a + b / wd then Epart v b else 0

lemma lead_sub_rest (v last wd nl p q : ℕ) (h : last + 1 ≤ nl) :
    leadAt v last wd nl p q - restAt v last wd nl p q = den * res v p q := by
  have e : ∀ (a : ℕ) (x : ℝ), (∑ l ∈ range nl,
      if a ≤ l then x * ∑ b ∈ range (Eparts v), if b / wd = l - a then Epart v b else 0 else 0) +
      x * ∑ b ∈ range (Eparts v), (if nl ≤ a + b / wd then Epart v b else 0) =
      den * Numerics.energy v * x := by
    intro a x
    --> a : ℕ;  x : ℝ
    have : ∀ l, (if a ≤ l then x * ∑ b ∈ range (Eparts v), if b / wd = l - a then Epart v b else 0 else 0) =
        x * ∑ b ∈ range (Eparts v), if a + b / wd = l then Epart v b else 0 := fun l => by
      --> l : ℕ
      --> ⊢ (if a ≤ l then … else 0) = x * ∑ b ∈ range (Eparts v), if a + b / wd = l then Epart v b else 0
      split_ifs with k
      --> k : a ≤ l
      --> ⊢ (x * ∑ b ∈ range (Eparts v), if b / wd = l - a then Epart v b else 0) = x * ∑ b ∈ range (Eparts v), if a + b / wd = l then Epart v b else 0
      · exact congrArg _ (sum_congr rfl fun b _ => if_congr (by generalize b / wd = d; omega) rfl rfl)
      --> k : ¬a ≤ l  ⊢ 0 = x * ∑ b ∈ range (Eparts v), if a + b / wd = l then Epart v b else 0
      · rw [sum_eq_zero fun b _ => if_neg (by generalize b / wd = d; omega), mul_zero]
    simp only [this]
    --> ⊢ ((∑ x_1 ∈ range nl, x * ∑ b ∈ range (Eparts v), if a + b / wd = x_1 then Epart v b else 0) + …) = den * Numerics.energy v * x
    rw [← mul_sum, ← mul_add, sum_comm, ← sum_add_distrib, Numerics.energy,
      mul_div_cancel₀ _ den_pos.ne', mul_comm]
    --> ⊢ (∑ x ∈ range (Eparts v), ((∑ x_1 ∈ range nl, if a + x / wd = x_1 then Epart v x else 0) + if nl ≤ a + x / wd then Epart v x else 0)) * x = (∑ b ∈ range (Eparts v), Epart v b) * x
    congr 1
    --> ⊢ ∑ x ∈ range (Eparts v), … = ∑ b ∈ range (Eparts v), Epart v b
    refine sum_congr rfl fun b _ => ?_
    --> b : ℕ;  x✝ : b ∈ range (Eparts v)
    --> ⊢ ((∑ x ∈ range nl, if a + b / wd = x then Epart v b else 0) + if nl ≤ a + b / wd then Epart v b else 0) = Epart v b
    rw [sum_ite_eq]
    --> ⊢ ((if a + b / wd ∈ range nl then Epart v b else 0) + if nl ≤ a + b / wd then Epart v b else 0) = Epart v b
    by_cases k : nl ≤ a + b / wd
    --> k : nl ≤ a + b / wd
    · rw [if_pos k, if_neg (by simpa using k), zero_add]
    --> k : ¬nl ≤ a + b / wd
    · rw [if_neg k, if_pos (by simpa using k), add_zero]
  simp only [leadAt, restAt]
  rw [sum_comm, ← sum_sub_distrib]
  refine (sum_congr rfl fun a ha => by
    --> a : ℕ;  ha : a ∈ range (last + 1)  ⊢ (long)
    rw [sum_sub_distrib, sub_sub, e, sum_ite_eq, if_pos (mem_range.2 ((mem_range.1 ha).trans_le h))]).trans ?_
  simp only [sum_sub_distrib, ← mul_sum, sum_add_distrib, sum_pad, res, opH, opW_eq, kn_eq, gn_eq]
  rw [show pad (trial v) (p + 2) (q + 2) = trial v p q by simp [pad]]
  push_cast
  ring

def termAt (v I J m p q : ℕ) : ℝ :=
  let wd := grouping v I J
  let last := (longest v I J - 1) / wd
  let lead := leadAt v last wd (last + 1 + extra v I J) p q
  let rest := restAt v last wd (last + 1 + extra v I J) p q
  let head := ∑ a ∈ range (last + 1), if a < heads v I J then pad (chunk v last wd a) (p + 2) (q + 2) else 0
  let foot := ∑ a ∈ range (last + 1), if a < heads v I J then 0 else pad (chunk v last wd a) (p + 2) (q + 2)
  if m = 0 then (lead - rest) ^ 2 else if m = 1 then head * lead else foot * (lead - rest) - head * rest

/-- The weighted sum over a tile. -/
def cell (f : Sq) (I J : ℕ) : ℝ :=
  ∑ i ∈ range T, ∑ j ∈ range T, wt (T * I + i) (T * J + j) * f (T * I + i) (T * J + j)
def pair (f : Sq) (I J : ℕ) : ℝ := (cell f I J + cell f J I) / if I = J then 2 else 1

lemma pair_eq (f : Sq) (I J : ℕ) : pair f I J = fact (T * I) * fact (T * J) / (if I = J then 2 else 1 : ℕ) *
    (∑ i ∈ range T, rise I i * ∑ j ∈ range T, rise J j * f (T * I + i) (T * J + j) +
      ∑ i ∈ range T, rise J i * ∑ j ∈ range T, rise I j * f (T * J + i) (T * I + j)) := by
  have e : ∀ I J, cell f I J = fact (T * I) * fact (T * J) *
      ∑ i ∈ range T, rise I i * ∑ j ∈ range T, rise J j * f (T * I + i) (T * J + j) := fun I J => by
    --> ⊢ cell f I J = fact (T * I) * fact (T * J) * …
    simp only [cell, wt, rise_eq, mul_sum]
    --> ⊢ ∑ x ∈ range T, ∑ x_1 ∈ range T, fact (T * I) * rise I x * (fact (T * J) * rise J x_1) * f (T * I + x) (T * J + x_1) = ∑ x ∈ range T, ∑ i ∈ range T, fact (T * I) * fact (T * J) * (rise I x * (rise J i * f (T * I + x) (T * J + i)))
    exact sum_congr rfl fun i _ => sum_congr rfl fun j _ => by ring
  rw [pair, e, e]; push_cast; /-> ⊢ ((fact (T * I) * fact (T * J) * … + fact (T * J) * fact (T * I) * …) / if I = J then 2 else 1) = (fact (T * I) * fact (T * J) / if I = J then 2 else 1) * (∑ i ∈ range T, rise I i * ∑ j ∈ range T, rise J j * f (T * I + i) (T * J + j) + ∑ i ∈ range T, rise J i * ∑ j ∈ range T, rise I j * f (T * J + i) (T * I + j)) -/ ring

lemma tile_eq (v I J m : ℕ) : tile v I J m =
    if m = 1 ∨ pair (termAt v I J 0) I J ≤ den * den * small v then pair (termAt v I J m) I J else 1 := by
  have two : ∀ f : ℕ → ℝ, ∑ s ∈ range 2, f s = f 0 + f 1 := fun f => by simp [sum_range_succ]
  simp only [tile, pair_eq, two, short_eq, termAt, leadAt, restAt, pad, ↓reduceIte, Nat.sub_zero,
    Nat.sub_self, one_ne_zero, ← Nat.add_assoc]

lemma pair_add (f g : Sq) (I J : ℕ) : pair f I J + pair g I J = pair (f + g) I J := by
  simp only [pair, cell, Pi.add_apply, mul_add, sum_add_distrib]; ring

lemma sum_pair {a : Sq} {n : ℕ} (h : Box (T * n) a) (b : Sq) :
    ∑ I ∈ range n, ∑ J ∈ range (I + 1), pair (a * b) I J = ip a b := by
  have e1 : ∀ (n : ℕ) (F : ℕ → ℝ), ∑ p ∈ range (T * n), F p = ∑ I ∈ range n, ∑ i ∈ range T, F (T * I + i) := by
    intro n F
    --> h : Box (T * n✝) a;  F : ℕ → ℝ
    induction n with
    --> h : Box (T * n) a  ⊢ ∑ p ∈ range (T * 0), F p = ∑ I ∈ range 0, ∑ i ∈ range T, F (T * I + i)
    | zero => simp
    --> ih : ∑ p ∈ range (T * n), F p = ∑ I ∈ range n, ∑ i ∈ range T, F (T * I + i)
    --> ⊢ ∑ p ∈ range (T * (n + 1)), F p = ∑ I ∈ range (n + 1), ∑ i ∈ range T, F (T * I + i)
    | succ n ih => rw [Nat.mul_succ, sum_range_add, ih, sum_range_succ]
  have e2 : ∀ (n : ℕ) (f : Sq), ∑ I ∈ range n, ∑ J ∈ range (I + 1), pair f I J =
      ∑ I ∈ range n, ∑ J ∈ range n, cell f I J := by
    intro n f
    --> h : Box (T * n✝) a;  f : Sq
    induction n with
    --> h : Box (T * n) a
    --> ⊢ ∑ I ∈ range 0, ∑ J ∈ range (I + 1), pair f I J = ∑ I ∈ range 0, ∑ J ∈ range 0, cell f I J
    | zero => simp
    | succ n ih =>
      --> ih : ∑ I ∈ range n, ∑ J ∈ range (I + 1), pair f I J = ∑ I ∈ range n, ∑ J ∈ range n, cell f I J
      --> ⊢ ∑ I ∈ range (n + 1), ∑ J ∈ range (I + 1), pair f I J = ∑ I ∈ range (n + 1), ∑ J ∈ range (n + 1), cell f I J
      have : ∑ J ∈ range n, pair f n J = ∑ J ∈ range n, (cell f n J + cell f J n) :=
        sum_congr rfl fun J hJ => by rw [pair, if_neg (mem_range.1 hJ).ne', div_one]
      rw [sum_range_succ, ih, sum_range_succ, this]
      --> ⊢ ∑ I ∈ range n, ∑ J ∈ range n, cell f I J + (∑ J ∈ range n, (cell f n J + cell f J n) + pair f n n) = …
      simp only [sum_range_succ, sum_add_distrib, pair, if_true]
      --> ⊢ … + (∑ x ∈ range n, cell f n x + ∑ x ∈ range n, cell f x n + (cell f n n + cell f n n) / 2) = ∑ I ∈ range n, ∑ J ∈ range n, cell f I J + ∑ x ∈ range n, cell f n x + (∑ x ∈ range n, cell f x n + cell f n n)
      ring
  rw [h.ip_eq, e2]
  --> ⊢ ∑ I ∈ range n, ∑ J ∈ range n, cell (a * b) I J = ∑ p ∈ range (T * n), ∑ q ∈ range (T * n), wt p q * (a p q * b p q)
  simp only [e1]
  --> ⊢ … = ∑ I ∈ range n, ∑ i ∈ range T, ∑ I_1 ∈ range n, ∑ i_1 ∈ range T, wt (T * I + i) (T * I_1 + i_1) * (a (T * I + i) (T * I_1 + i_1) * b (T * I + i) (T * I_1 + i_1))
  exact sum_congr rfl fun I _ => sum_comm

lemma term_zero (v I J : ℕ) : termAt v I J 0 = res v * ((den * den) • res v) := by
  ext p q
  --> p q : ℕ  ⊢ termAt v I J 0 p q = (res v * (den * den) • res v) p q
  simp only [termAt, if_true, lead_sub_rest _ _ _ _ _ _ (Nat.le_add_right _ _), Pi.mul_apply,
    Pi.smul_apply, smul_eq_mul]
  --> ⊢ (den * res v p q) ^ 2 = res v p q * (den * den * res v p q)
  ring

lemma term_sum (v I J : ℕ) : termAt v I J 1 + termAt v I J 2 = trial v * (den • res v) := by
  ext p q
  --> p q : ℕ  ⊢ (termAt v I J 1 + termAt v I J 2) p q = (trial v * den • res v) p q
  have e : ∀ a b c d : ℝ, a * c + (b * (c - d) - a * d) = (a + b) * (c - d) := by intros; /-> a✝ b✝ c✝ d✝ : ℝ  ⊢ a✝ * c✝ + (b✝ * (c✝ - d✝) - a✝ * d✝) = (a✝ + b✝) * (c✝ - d✝) -/ ring
  simp only [termAt, Pi.add_apply, one_ne_zero, OfNat.ofNat_ne_zero, OfNat.ofNat_ne_one, if_true, if_false]
  rw [e, lead_sub_rest _ _ _ _ _ _ (Nat.le_add_right _ _), ← sum_add_distrib]
  --> ⊢ (∑ x ∈ range ((longest v I J - 1) / grouping v I J + 1), ((if x < heads v I J then pad (chunk v ((longest v I J - 1) / grouping v I J) (grouping v I J) x) (p + 2) (q + 2) else 0) + if x < heads v I J then 0 else pad (chunk v ((longest v I J - 1) / grouping v I J) (grouping v I J) x) (p + 2) (q + 2))) * (den * res v p q) = (trial v * den • res v) p q
  simp only [ite_add_ite, add_zero, zero_add, ite_self, sum_pad]
  --> ⊢ pad (trial v) (p + 2) (q + 2) * (den * res v p q) = (trial v * den • res v) p q
  simp [pad]

lemma trial_facts (h : Facts) {v : ℕ} (hv : v < 2) :
    1 ≤ ip (trial v) (trial v) ∧ Numerics.energy v < beta v ∧ ip (trial v) (res v) < above v ∧
    ip (res v) (res v) + (below v - (beta v - Numerics.energy v)) * ip (trial v) (res v) ≤
      below v * (beta v - Numerics.energy v) := by
  obtain ⟨room, fine, norm, hE, upper, lower⟩ := h.2.2.1 v hv
  --> room : size v + 2 ≤ T * tiles v;  fine : ∀ I < tiles v, ∀ J < I + 1, rounded v I J < 1
  --> norm : 1 ≤ fact (peakp v) * fact (peakq v) * trial v (peakp v) (peakq v) ^ 2
  --> hE : Numerics.energy v < beta v;  upper : excess v < above v
  --> lower : ∑ I ∈ range (tiles v), ∑ J ∈ range (I + 1), small v + (below v - (beta v - Numerics.energy v)) * excess v ≤ below v * (beta v - Numerics.energy v)
  have ok : ∀ I ∈ range (tiles v), ∀ J ∈ range (I + 1),
      pair (res v * ((den * den) • res v)) I J ≤ den * den * small v ∧
      Numerics.exact v I J + rounded v I J = pair (trial v * (den • res v)) I J := by
    intro I hI J hJ
    --> I : ℕ;  hI : I ∈ range (tiles v);  J : ℕ;  hJ : J ∈ range (I + 1)
    rw [mem_range] at hI hJ
    --> hI : I < tiles v;  hJ : J < I + 1
    have r : rounded v I J = tile v I J 2 := if_pos ⟨hI, by omega⟩
    have s : pair (termAt v I J 0) I J ≤ den * den * small v := by
      by_contra k
      --> k : ¬pair (termAt v I J 0) I J ≤ den * den * small v  ⊢ False
      have := fine I hI J hJ
      --> this : rounded v I J < 1
      rw [r, tile_eq, if_neg (not_or.2 ⟨by omega, k⟩)] at this
      --> this : 1 < 1
      exact lt_irrefl _ this
    have x : Numerics.exact v I J = pair (termAt v I J 1) I J := by
      unfold Numerics.exact
      --> ⊢ (if I < tiles v ∧ J ≤ I ∧ 0 < heads v I J then tile v I J 1 else 0) = pair (termAt v I J 1) I J
      split_ifs with k
      --> k : I < tiles v ∧ J ≤ I ∧ 0 < heads v I J  ⊢ tile v I J 1 = pair (termAt v I J 1) I J
      · rw [tile_eq, if_pos (Or.inl rfl)]
      --> k : ¬(I < tiles v ∧ J ≤ I ∧ 0 < heads v I J)  ⊢ 0 = pair (termAt v I J 1) I J
      · have z : heads v I J = 0 := by omega
        simp [pair, cell, termAt, z]
    exact ⟨term_zero v I J ▸ s, by rw [x, r, tile_eq, if_pos (Or.inr s), pair_add, term_sum]⟩
  have b1 : Box (T * tiles v) (trial v) := fun p q k => trial_box v p q (by omega)
  have b2 : Box (T * tiles v) (res v) := fun p q k => res_box v p q (by omega)
  have e : excess v = ip (trial v) (res v) := by
    simp only [excess, ← sum_add_distrib]
    --> ⊢ (∑ x ∈ range (tiles v), ∑ x_1 ∈ range (x + 1), (exact v x x_1 + rounded v x x_1)) / den = ip (trial v) (res v)
    rw [sum_congr rfl fun I hI => sum_congr rfl fun J hJ => (ok I hI J hJ).2, sum_pair b1, ip_smul,
      mul_div_cancel_left₀ _ den_pos.ne']
  have r := sum_le_sum fun I hI => sum_le_sum fun J hJ => (ok I hI J hJ).1
  --> r : ∑ i ∈ range (tiles v), ∑ i_1 ∈ range (i + 1), pair (res v * (den * den) • res v) i i_1 ≤ ∑ i ∈ range (tiles v), ∑ i ∈ range (i + 1), den * den * small v
  simp only [sum_pair b2, ip_smul, ← mul_sum] at r
  --> r : den * den * ip (res v) (res v) ≤ den * den * ∑ i ∈ range (tiles v), ∑ i ∈ range (i + 1), small v
  replace r := le_of_mul_le_mul_left r (mul_pos den_pos den_pos)
  --> r : ip (res v) (res v) ≤ ∑ i ∈ range (tiles v), ∑ i ∈ range (i + 1), small v
  rw [e] at upper lower
  --> upper : ip (trial v) (res v) < above v;  lower : … + … * ip (trial v) (res v) ≤ …
  refine ⟨norm.trans ?_, hE, upper, by linarith⟩
  --> ⊢ fact (peakp v) * fact (peakq v) * trial v (peakp v) (peakq v) ^ 2 ≤ ip (trial v) (trial v)
  rw [fact_eq, fact_eq, sq]
  --> ⊢ ↑(peakp v).factorial * ↑(peakq v).factorial * (trial v (peakp v) (peakq v) * trial v (peakp v) (peakq v)) ≤ ip (trial v) (trial v)
  exact le_hasSum (Fs.hasSum ⟨_, b1⟩ (trial v)) (peakp v, peakq v) fun i _ =>
    mul_nonneg (wt_pos _ _).le (mul_self_nonneg _)

lemma temple_lower (h : Facts) {v : ℕ} (hv : v < 2) :
    Lower linear quadratic v (Numerics.energy v - below v) := by
  intro c hc hs
  --> c : Sq;  hc : Fs c;  hs : InSec v c
  --> ⊢ 0 ≤ ip c (opH linear quadratic (-1) (Numerics.energy v - below v) c)
  obtain ⟨norm, hE, -, lower⟩ := trial_facts h hv
  --> norm : 1 ≤ ip (trial v) (trial v);  hE : Numerics.energy v < beta v
  --> lower : ip (res v) (res v) + (below v - (beta v - Numerics.energy v)) * ip (trial v) (res v) ≤ below v * (beta v - Numerics.energy v)
  have f : Fs (trial v) := ⟨_, trial_box v⟩
  have ne : trial v (peakp v) (peakq v) ≠ 0 := fun k => by
    --> k : trial v (peakp v) (peakq v) = 0  ⊢ False
    have := (h.2.2.1 v hv).2.2.1
    --> this : 1 ≤ fact (peakp v) * fact (peakq v) * trial v (peakp v) (peakq v) ^ 2
    rw [k] at this; /-> this : 1 ≤ fact (peakp v) * fact (peakq v) * 0 ^ 2 -/ norm_num at this
  refine temple (t := -c (peakp v) (peakq v) / trial v (peakp v) (peakq v)) hc f hE
    (by unfold below; exact one_div_nonneg.2 (pow_nonneg zero_le_two _)) norm
    (gap h (hc.add (f.smul _)) (fun p q k => ?_) ?_) lower
  --> p q : ℕ;  k : sec p q ≠ v
  --> ⊢ (c + (-c (peakp v) (peakq v) / trial v (peakp v) (peakq v)) • trial v) p q = 0
  · simp [hs p q k, trial_sec v p q k]
  --> ⊢ (c + (-c (peakp v) (peakq v) / trial v (peakp v) (peakq v)) • trial v) (peakp v) (peakq v) = 0
  · simp [ne]

theorem temple_claim (h : Facts) {b : ℝ} (h0 : b ≤ Numerics.energy 0 - below 0)
    (h1 : b ≤ Numerics.energy 1 - below 1) : Claim b :=
  claim_of_lower linear_nonneg quadratic_nonneg ((temple_lower h two_pos).mono h0)
    ((temple_lower h one_lt_two).mono h1)

theorem temple_not_claim (h : Facts) (v : ℕ) (hv : v < 2) {b : ℝ}
    (hb : Numerics.energy v + above v ≤ b) : ¬Claim b := by
  obtain ⟨norm, -, upper, -⟩ := trial_facts h hv
  --> norm : 1 ≤ ip (trial v) (trial v);  upper : ip (trial v) (res v) < above v
  have f : Fs (trial v) := ⟨_, trial_box v⟩
  have pos : 0 ≤ above v := by unfold above; /-> ⊢ 0 ≤ 1 / 2 ^ if v = 0 then 36792 else 168 -/ exact one_div_nonneg.2 (pow_nonneg zero_le_two _)
  refine not_claim f ?_
  --> ⊢ ip (trial v) (opH linear quadratic (-1) b (trial v)) < 0
  rw [ip_shift _ _ _ (Numerics.energy v) b f, ← res]
  --> ⊢ ip (trial v) (res v) + (Numerics.energy v - b) * ip (trial v) (trial v) < 0
  nlinarith

end JT
end

/-- Compares a decimal with the energy of a trial state. -/
macro "compare" : tactic => `(tactic| (
  simp only [Numerics.energy, Numerics.Eparts, Numerics.Epart, Numerics.below, Numerics.above, Numerics.den,
    ↓reduceIte, one_ne_zero]
  simp only [Finset.sum_range_succ, Finset.sum_range_zero]
  simp only [Numerics.literal0, Numerics.literal1, ↓reduceIte, Nat.reduceEqDiff]
  norm_num))

set_option exponentiation.threshold 100000

theorem main : Facts → Claim (-1.416189548980930044576570…(11063 characters)) ∧ ¬Claim (-1.416189548980930044576570…(11063 characters)) :=
  fun h => ⟨JT.temple_claim h (by compare) (by compare), JT.temple_not_claim h 0 (by decide) (by compare)⟩
```
